# The maximum energy of BeHeH⁺ along a dilation: bounds proved in Lean

## Problem

I want rigorous lower and upper bounds on the maximum of E(t) over 0.83 ≤ t ≤ 1.2, in hartree, where E(t) is the ground-state energy of BeHeH⁺ (6 electrons). The nuclei are at t times the positions that the Lean file below lists in bohr. The Hamiltonian is the nonrelativistic Coulomb one, with point nuclei clamped at each geometry, and the energy includes their repulsion.

## Result

The exact value is between -18.043592 and -17.810859. The bounds differ by 1.3% of the size of the lower one.

## The claim in Lean 4

```lean
import Mathlib

open MeasureTheory

abbrev Space := EuclideanSpace ℝ (Fin 3)

/-- `N` quantum particles: their masses, their potential energy, and a condition on their wave function. -/
structure Particles (N : ℕ) where
  mass : Fin N → ℝ
  potential : (Fin N → Space) → ℝ
  Allowed : ((Fin N → Space) → ℝ) → Prop

def Particles.IsState {N : ℕ} (S : Particles N) (ψ : (Fin N → Space) → ℝ) : Prop :=
  ContDiff ℝ (⊤ : ℕ∞) ψ ∧ HasCompactSupport ψ ∧ S.Allowed ψ ∧ ∫ x, ψ x ^ 2 = 1

noncomputable def kinetic {N : ℕ} (mass : Fin N → ℝ) (ψ : (Fin N → Space) → ℝ)
    (x : Fin N → Space) : ℝ :=
  ∑ i, ∑ k, fderiv ℝ ψ x (Pi.single i (EuclideanSpace.single k 1)) ^ 2 / (2 * mass i)

noncomputable def Particles.energy {N : ℕ} (S : Particles N) (ψ : (Fin N → Space) → ℝ) : ℝ :=
  ∫ x, (kinetic S.mass ψ x + S.potential x * ψ x ^ 2)

noncomputable def Particles.groundEnergy {N : ℕ} (S : Particles N) : ℝ :=
  sInf (S.energy '' {ψ | S.IsState ψ})

/-- The Pauli principle for electrons, of which the first `up` have spin up and the rest spin down. -/
def Pauli {N : ℕ} (up : ℕ) (ψ : (Fin N → Space) → ℝ) : Prop :=
  ∀ i j : Fin N, i ≠ j → (i.val < up ↔ j.val < up) → ∀ x, ψ (x ∘ Equiv.swap i j) = -ψ x

/-- The Coulomb energy of electrons at `x`, among nuclei given as (charge, position). -/
noncomputable def coulomb {N : ℕ} (nuclei : List (ℝ × Space)) (x : Fin N → Space) : ℝ :=
  ∑ i, ((∑ j ∈ Finset.Iio i, 1 / ‖x i - x j‖) - (nuclei.map fun n => n.1 / ‖x i - n.2‖).sum)

/-- The Coulomb repulsion of the nuclei, with each pair counted once. -/
noncomputable def nuclearRepulsion : List (ℝ × Space) → ℝ
  | [] => 0
  | n :: rest => (rest.map fun m => n.1 * m.1 / ‖n.2 - m.2‖).sum + nuclearRepulsion rest

/-- `N` electrons, `up` of them with spin up, among fixed nuclei. -/
noncomputable def molecule (N up : ℕ) (nuclei : List (ℝ × Space)) : Particles N where
  mass _ := 1
  potential x := coulomb nuclei x + nuclearRepulsion nuclei
  Allowed := Pauli up

/-- The same particles, with a further condition on their wave function. -/
def Particles.restrict {N : ℕ} (S : Particles N) (P : ((Fin N → Space) → ℝ) → Prop) : Particles N :=
  { S with Allowed := fun ψ => S.Allowed ψ ∧ P ψ }

/-- The same particles, with `V` added to their potential energy. -/
def Particles.perturb {N : ℕ} (S : Particles N) (V : (Fin N → Space) → ℝ) : Particles N :=
  { S with potential := fun x => S.potential x + V x }

/-- The energy levels, by the min-max principle. They are counted from 0, with multiplicity. -/
noncomputable def Particles.level {N : ℕ} (S : Particles N) (k : ℕ) : ℝ :=
  sInf {E | ∃ ψ : Fin (k + 1) → (Fin N → Space) → ℝ, ∀ c : Fin (k + 1) → ℝ, ∑ a, c a ^ 2 = 1 →
    S.IsState (∑ a, c a • ψ a) ∧ S.energy (∑ a, c a • ψ a) ≤ E}

noncomputable def mean {N : ℕ} (f ψ : (Fin N → Space) → ℝ) : ℝ :=
  ∫ x, f x * ψ x ^ 2

/-- The value of `A` in the ground state, or its least value if there are several: the lower limit of
`A ψ` as the energy of `ψ` tends to the lowest. -/
noncomputable def Particles.groundValue {N : ℕ} (S : Particles N) (A : ((Fin N → Space) → ℝ) → ℝ) : ℝ :=
  sSup {a | ∃ ε > 0, ∀ ψ, S.IsState ψ → S.energy ψ ≤ S.groundEnergy + ε → a ≤ A ψ}

/-- The nuclei, with their positions multiplied by `t`. -/
noncomputable def dilated (t : ℝ) (nuclei : List (ℝ × Space)) : List (ℝ × Space) :=
  nuclei.map fun n => (n.1, t • n.2)

noncomputable def nuclei : List (ℝ × Space) :=
  [(4, !₂[-0.492, 0.048, 0]), (1, !₂[-2.955, -0.105, 0]), (2, !₂[2.462, -0.044, 0])]

noncomputable def curve (t : ℝ) : ℝ :=
  (molecule 6 3 (dilated t nuclei)).groundEnergy

noncomputable def quantity : ℝ :=
  sSup (curve '' Set.Icc 0.83 1.2)

def Claim (bound : ℝ) : Prop :=
  bound ≤ quantity
```

## Numerical facts

These assertions were checked in ball arithmetic. The proof assumes them, as the proposition `Facts` about exact real numbers, with their definitions in the namespace `Numerics`. A body of `...` stands for an array in the certificate.

```python
# Left out here: 90 repetitive lines, which define qm_gauss_derivative, qm_gauss_coefficient, qm_boys_down, qm_hermite_coulomb, qm_expansion, qm_product, qm_overlap, qm_slopes, qm_triple, qm_cell, qm_below_gaussian, qm_below_shell and more.

assert all(ix(i,j)==ix(j,i) and ((pI(ix(i,j))==i and pJ(ix(i,j))==j) or (pI(ix(i,j))==j and pJ(ix(i,j))==i)) for i in range(150) for j in range(150))
def dl(i: Nat, j: Nat) -> Real:
    return real(1) if i==j else real(0)
def vol(p: Real) -> Real:
    return sqrt(pi/p)**3
def nZ(a: Nat) -> Real:
    return real(4) if a==0 else real(1) if a==1 else real(2)
@table(3,3)
def nX(a: Nat, k: Nat) -> Real:
    return real(0) if k==2 else (-0.492 if k==0 else 0.048) if a==0 else (-2.955 if k==0 else -0.105) if a==1 else (2.462 if k==0 else -0.044)
def nR(t: Real) -> Real:
    return sum(nZ(a)*nZ(b)/sqrt(sum((t*nX(a,k)-t*nX(b,k))**2 for k in range(3))) for a in range(3) for b in range(a))
def rep(p: Real, q: Real, d: Real) -> Real:
    return 2*pi**2*sqrt(pi/(p+q))/(p*q)*boys(0,p*q/(p+q)*d)

def un() -> Nat: ...
def ug() -> Nat: ...
def uK() -> Nat: ...
def uo(g: Nat, i: Nat, k: Nat) -> Nat: ...
def ut(g: Nat) -> Real: ...
def ue(g: Nat) -> Real: ...
def ua(g: Nat, i: Nat) -> Real: ...
def ux(g: Nat, i: Nat, k: Nat) -> Real: ...
def uC(g: Nat, a: Nat, i: Nat) -> Real: ...
def uc(g: Nat, i: Nat) -> Real: ...
def uB() -> Real: ...
assert 0<ug() and ue(0)<=0.83 and 1.2<=ue(ug())
assert all(0<ua(g,i) for g in range(ug()) for i in range(un()))
uN=un()*(un()+1)//2
@table(ug(),uN)
def up(g: Nat, p: Nat) -> Real:
    return ua(g,pI(p))+ua(g,pJ(p))
@table(ug(),uN,3)
def uP(g: Nat, p: Nat, k: Nat) -> Real:
    return (ua(g,pI(p))*ux(g,pI(p),k)+ua(g,pJ(p))*ux(g,pJ(p),k))/up(g,p)
def ud(g: Nat, i: Nat, j: Nat) -> Real:
    return sum((ux(g,i,k)-ux(g,j,k))**2 for k in range(3))
@table(ug(),un(),un())
def uk(g: Nat, i: Nat, j: Nat) -> Real:
    return exp(-(ua(g,i)*ua(g,j)/(ua(g,i)+ua(g,j)))*ud(g,i,j))
@table(ug(),un(),un())
def uS(g: Nat, i: Nat, j: Nat) -> Real:
    return uk(g,i,j)*vol(ua(g,i)+ua(g,j))
@table(ug(),un(),un())
def uT(g: Nat, i: Nat, j: Nat) -> Real:
    m=ua(g,i)*ua(g,j)/(ua(g,i)+ua(g,j))
    return uS(g,i,j)*(m*(3-2*m*ud(g,i,j)))
@table(ug(),un(),un())
def uV(g: Nat, i: Nat, j: Nat) -> Real:
    p=ua(g,i)+ua(g,j)
    return sum(nZ(a)*(uk(g,i,j)*(2*pi/p*boys(0,p*sum(((ua(g,i)*ux(g,i,k)+ua(g,j)*ux(g,j,k))/p-ut(g)*nX(a,k))**2 for k in range(3))))) for a in range(3))
@table(ug(),31,31)
def uW(g: Nat, i: Nat, j: Nat) -> Real:
    return sum(uC(g,j,p)*sum(uS(g,p,q)*uC(g,i,q) for q in range(un())) for p in range(un()))
@table(ug(),31,31)
def uG(g: Nat, i: Nat, j: Nat) -> Real:
    return uW(g,i,j)-sum(uG(g,k,j)*uG(g,k,i)/uG(g,k,k) for k in range(i))
@table(ug(),31,un())
def uU(g: Nat, i: Nat, p: Nat) -> Real:
    return (uC(g,i,p)-sum(uG(g,k,i)/sqrt(uG(g,k,k))*uU(g,k,p) for k in range(i)))/sqrt(uG(g,i,i))
assert all(0<uG(g,i,i) for g in range(ug()) for i in range(31))
@table(ug(),uN,uN)
def uE(g: Nat, p: Nat, q: Nat) -> Real:
    return uk(g,pI(p),pJ(p))*uk(g,pI(q),pJ(q))*rep(up(g,p),up(g,q),sum((uP(g,p,k)-uP(g,q,k))**2 for k in range(3))) if q<=p else 0
@table(ug(),uN,31,un())
def u1(g: Nat, p: Nat, a: Nat, i: Nat) -> Real:
    return sum(uU(g,a,j)*uE(g,max(p,ix(i,j)),min(p,ix(i,j))) for j in range(un()))
@table(ug(),uN,496)
def u2(g: Nat, p: Nat, q: Nat) -> Real:
    return sum(uU(g,pI(q),i)*u1(g,p,pJ(q),i) for i in range(un()))
@table(ug(),496,31,un())
def u3(g: Nat, q: Nat, a: Nat, i: Nat) -> Real:
    return sum(uU(g,a,j)*u2(g,ix(i,j),q) for j in range(un()))
@table(ug(),496,496)
def u4(g: Nat, q: Nat, p: Nat) -> Real:
    return sum(uU(g,pI(p),i)*u3(g,q,pJ(p),i) for i in range(un()))
@table(ug(),31,31)
def uTo(g: Nat, a: Nat, b: Nat) -> Real:
    return sum(uU(g,a,i)*uT(g,i,j)*uU(g,b,j) for i in range(un()) for j in range(un()))
@table(ug(),31,31)
def uHo(g: Nat, a: Nat, b: Nat) -> Real:
    return sum(uU(g,a,i)*(uT(g,i,j)-uV(g,i,j))*uU(g,b,j) for i in range(un()) for j in range(un()))
assert all(uo(g,i,k)<62 and uo(g,i,k)%2==k%2 and all(k==l or uo(g,i,k)!=uo(g,i,l) for l in range(6)) for g in range(ug()) for i in range(uK()) for k in range(6))
@table(ug(),uK(),6)
def ub(g: Nat, i: Nat, k: Nat) -> Nat:
    return 2**uo(g,i,k)
@table(ug(),uK())
def um(g: Nat, i: Nat) -> Nat:
    return sum(ub(g,i,k) for k in range(6))
def sg(q: Nat, p: Nat) -> Real:
    return -1 if q<p else real(1)
@table(ug(),uK(),6)
def uf(g: Nat, i: Nat, k: Nat) -> Real:
    return prod(sg(uo(g,i,l),uo(g,i,k)) for l in range(6))
def uI(g: Nat, i: Nat, j: Nat) -> Nat:
    return sum((1 if uo(g,i,k)==uo(g,j,l) else 0) for k in range(6) for l in range(6))
def e0(g: Nat, i: Nat, j: Nat) -> Real:
    return real(1) if um(g,i)==um(g,j) else real(0)
def e1(g: Nat, z: Nat, i: Nat, j: Nat) -> Real:
    return sum(((((uTo(g,uo(g,i,p)//2,uo(g,j,q)//2) if z==0 else uHo(g,uo(g,i,p)//2,uo(g,j,q)//2)) if uo(g,i,p)%2==uo(g,j,q)%2 else 0)*(uf(g,i,p)*uf(g,j,q))) if um(g,i)+ub(g,j,q)==um(g,j)+ub(g,i,p) else 0) for p in range(6) for q in range(6))
def eg(g: Nat, p: Nat, q: Nat, r: Nat, s: Nat) -> Real:
    return u4(g,ix(r//2,s//2),ix(p//2,q//2)) if p%2==q%2 and r%2==s%2 else 0
def e2(g: Nat, i: Nat, j: Nat) -> Real:
    return sum((eg(g,uo(g,i,p),uo(g,j,q),uo(g,i,r),uo(g,j,s))*(uf(g,i,p)*uf(g,j,q)*uf(g,i,r)*uf(g,j,s)*sg(uo(g,i,p),uo(g,i,r))*sg(uo(g,j,q),uo(g,j,s))) if uo(g,i,r)!=uo(g,i,p) and uo(g,j,s)!=uo(g,j,q) and um(g,i)+ub(g,j,q)+ub(g,j,s)==um(g,j)+ub(g,i,p)+ub(g,i,r) else 0) for p in range(6) for q in range(6) for r in range(6) for s in range(6))
@table(ug())
def uR(g: Nat) -> Real:
    return nR(ut(g))
def eS(g: Nat) -> Real:
    return sum(uc(g,i)*e0(g,i,j)*uc(g,j) for i in range(uK()) for j in range(uK()))
def eT(g: Nat) -> Real:
    return sum(uc(g,i)*(0 if uI(g,i,j)<4 else e1(g,0,i,j))*uc(g,j) for i in range(uK()) for j in range(uK()))
def eH(g: Nat) -> Real:
    return sum(uc(g,i)*(0 if uI(g,i,j)<4 else uR(g)*e0(g,i,j)+e1(g,1,i,j)+e2(g,i,j)/2)*uc(g,j) for i in range(uK()) for j in range(uK()))
@table(ug(),3)
def eA(g: Nat, z: Nat) -> Real:
    return eS(g) if z==0 else eT(g) if z==1 else eH(g)
def eF(g: Nat, s: Real) -> Real:
    return s**2*eA(g,1)+s*(eA(g,2)-eA(g,1))
assert all(0<ut(g) and 0<ue(g) and 0<=eA(g,1) and eF(g,ut(g)/ue(g))<uB()*eA(g,0) and eF(g,ut(g)/ue(g+1))<uB()*eA(g,0) for g in range(ug()))

def oN() -> Nat: ...
def oM() -> Nat: ...
def nP() -> Nat: ...
def vn(s: Nat) -> Nat: ...
def gn() -> Nat: ...
def oa(i: Nat) -> Real: ...
def ox(i: Nat, k: Nat) -> Real: ...
def vc(s: Nat, t: Nat) -> Real: ...
def va(s: Nat, t: Nat) -> Real: ...
def ou(i: Nat, j: Nat) -> Real: ...
def oY(i: Nat, j: Nat) -> Real: ...
def oh(i: Nat, j: Nat) -> Real: ...
def gr(i: Nat) -> Real: ...
def oe() -> Real: ...
def kc() -> Real: ...
def ka() -> Real: ...
def kq(a: Nat) -> Real: ...
def kx(a: Nat, k: Nat) -> Real: ...
def kap() -> Real: ...
assert 0<oN() and 0<kap() and 0<gn() and gr(0)==0 and gr(gn())==0
assert all(0<oa(i) for i in range(oN()))
def Vn(s: Nat) -> Nat:
    return vn(0) if s<3 else vn(1) if s==3 else 1
@table(5,vn(0))
def Vc(s: Nat, t: Nat) -> Real:
    return vc(0,t) if s<3 else kq(t)*kc() if s==3 else 1
@table(5,vn(0))
def Va(s: Nat, t: Nat) -> Real:
    return va(0,t) if s<3 else ka() if s==3 else 0
@table(5,vn(0),3)
def Vx(s: Nat, t: Nat, k: Nat) -> Real:
    return 0.83*nX(s,k) if s<3 else kx(t,k)
assert all(0<=Va(s,t) for s in range(5) for t in range(Vn(s)))
def cP(r: Real, R: Real, k: Nat) -> Real:
    return qm_below_poles(0.0000015,-1,6,r,R,k)+sum(qm_below_gaussian(vc(0,t)-(0.001 if t==0 else 0),va(0,t),6,r,R,k) for t in range(vn(0)))
assert all(-0.001<=cP(gr(i),gr(i+1),0)+sum(min(0,cP(gr(i),gr(i+1),k+1)) for k in range(6)) for i in range(gn()))
@table(5,5,vn(0),vn(0))
def Wa(s: Nat, z: Nat, t: Nat, u: Nat) -> Real:
    return Va(s,t)+Va(z,u)
@table(5,5,vn(0),vn(0))
def Wd(s: Nat, z: Nat, t: Nat, u: Nat) -> Real:
    return -(Va(s,t)*Va(z,u)*sum((Vx(s,t,k)-Vx(z,u,k))**2 for k in range(3)))
@table(oN(),oN(),3)
def oP(i: Nat, j: Nat, k: Nat) -> Real:
    return (oa(i)*ox(i,k)+oa(j)*ox(j,k))/(oa(i)+oa(j))
def od(i: Nat, j: Nat) -> Real:
    return sum((ox(i,k)-ox(j,k))**2 for k in range(3))
def ok(i: Nat, j: Nat) -> Real:
    return exp(-(oa(i)*oa(j)/(oa(i)+oa(j)))*od(i,j))
def oD(i: Nat, j: Nat, s: Nat, t: Nat) -> Real:
    return sum((oP(i,j,k)-Vx(s,t,k))**2 for k in range(3))
def tri(p: Real, d: Real) -> Real:
    return exp(d/p)/(p*sqrt(p))
@table(oN(),oN(),5,5)
def VV(i: Nat, j: Nat, s: Nat, z: Nat) -> Real:
    p=oa(i)+oa(j)
    @table(Vn(s) if j<=i and z<=s else 0)
    def A(t: Nat) -> Real:
        return p*Va(s,t)*oD(i,j,s,t)
    @table(Vn(z) if j<=i and z<=s else 0)
    def B(t: Nat) -> Real:
        return p*Va(z,t)*oD(i,j,z,t)
    def F(t: Nat, u: Nat) -> Real:
        return tri(p+Wa(s,z,t,u),Wd(s,z,t,u)-A(t)-B(u))
    return ok(i,j)*sqrt(pi)**3*(sum(Vc(s,t)*(2*sum(Vc(z,u)*F(t,u) for u in range(t))+Vc(z,t)*F(t,t)) for t in range(Vn(s))) if s==z else sum(Vc(s,t)*sum(Vc(z,u)*F(t,u) for u in range(Vn(z))) for t in range(Vn(s)))) if j<=i and z<=s else 0
@table(oN(),oN(),5)
def TV(i: Nat, j: Nat, s: Nat) -> Real:
    p=oa(i)+oa(j)
    return ok(i,j)*sum(Vc(s,t)*(exp(-(p*Va(s,t)/(p+Va(s,t)))*oD(i,j,s,t))*(vol(p+Va(s,t))*(oa(i)*(3-2*oa(i)*(3/2/(p+Va(s,t))+sum(((p*oP(i,j,k)+Va(s,t)*Vx(s,t,k))/(p+Va(s,t))-ox(i,k))**2 for k in range(3))))))) for t in range(Vn(s)))
@table(oN(),oN())
def TT(i: Nat, j: Nat) -> Real:
    m=oa(i)*oa(j)/(oa(i)+oa(j))
    return ok(i,j)*(vol(oa(i)+oa(j))*(m**2*(15-20*m*od(i,j)+4*(m*od(i,j))**2)))
def oG(s: Nat, i: Nat, z: Nat, j: Nat) -> Real:
    return (VV(max(i,j),min(i,j),max(s,z),min(s,z)) if z<5 else TV(j,i,s)) if s<5 else TV(i,j,z) if z<5 else TT(i,j)
@table(6*oN(),6*oN())
def oGG(k: Nat, l: Nat) -> Real:
    return oG(k//oN(),k%oN(),l//oN(),l%oN())
def sh(a: Nat) -> Nat:
    return 7 if a==0 else 4 if a==1 else 6
def cn(a: Nat) -> Nat:
    return 140 if a==0 else 30 if a==1 else 91
def co(a: Nat) -> Nat:
    return 0 if a==0 else 140 if a==1 else 170
def th(a: Nat) -> Real:
    return 1.008*nZ(a)/(kap()*(real(sh(a))+1))
def oo(a: Nat, s: Nat) -> Real:
    return -nZ(a)*dl(s,a)+(th(a)*kap()**2/2+0.003*nZ(a))*dl(s,4)+(th(a)+0.000012*nZ(a))*dl(s,5)
@table(5,6)
def oO(a: Nat, s: Nat) -> Real:
    return oo(a,s) if a<3 else dl(s,4) if a==3 else oo(0,s)+oo(1,s)+oo(2,s)+dl(s,3)
om=261+oM()
de=-oe()-oO(4,4)
assert 0<de and oO(4,5)<=0.999916 and all(0<=Vc(3,t) for t in range(Vn(3)))
def cl(i: Nat) -> Nat:
    return 0 if i<140 else 1 if i<170 else 2 if i<261 else 3 if i<om else 4
@table(5,oN(),oN())
def oB(a: Nat, j: Nat, i: Nat) -> Real:
    return sum(oO(a,s)*oG(s,i,4,j) for s in range(6))
@table(2*om,oN())
def oF1(i: Nat, l: Nat) -> Real:
    return sum(ou(i,k)*oB(cl(i),l,k) for k in range(oN()))
@table(2*om,2*om)
def oF(i: Nat, j: Nat) -> Real:
    return sum(ou(j,l)*oF1(i,l) for l in range(oN()))
assert all(psd(cn(a),lambda i,j: -oF(co(a)+i,co(a)+j)-dl(i,j)) for a in range(3))
@table(6*oN(),2*om)
def ow(k: Nat, i: Nat) -> Real:
    return oO(cl(i),k//oN())*ou(i,k%oN())
@table(om,6*oN())
def os(i: Nat, k: Nat) -> Real:
    return ow(k,om+i)-sum(oY(i,j)*ow(k,j) for j in range(om))
@table(6*oN(),om)
def oS1(k: Nat, j: Nat) -> Real:
    return sum(oGG(k,l)*os(j,l) for l in range(6*oN()))
@table(261,om)
def oL(l: Nat, i: Nat) -> Real:
    return dl(l,i)-oF(l,om+i)
assert psd(om,lambda i,j: 2*oY(i,j)-oF(om+i,om+j)-sum(oL(l,i)*oL(l,j) for l in range(261))-1/de*sum(os(i,k)*oS1(k,j) for k in range(6*oN()))-(0 if i<261 or j<261 else oh(i-261,j-261)))
def cU(r: Real, R: Real, k: Nat) -> Real:
    return qm_below_poles(0,1.008,6,r,R,k)+sum(qm_below_gaussian(-vc(0,t),va(0,t),6,r,R,k) for t in range(vn(0)))
assert all(-0.003<=cU(gr(i),gr(i+1),0)+sum(min(0,cU(gr(i),gr(i+1),k+1)) for k in range(6)) for i in range(gn()))
assert va(0,0)==0 and 0<vn(0)

def an() -> Nat: ...
def cN() -> Nat: ...
def ad(t: Nat) -> Real: ...
def ab(t: Nat) -> Real: ...
def cq(i: Nat) -> Real: ...
def cg(i: Nat) -> Real:
    return cq(i//100)+real(i%100)/100*(cq(i//100+1)-cq(i//100))
def Af(t: Nat, r: Real) -> Real:
    return ad(t)*exp(-ab(t)*r**2)
def Am(i: Nat) -> Real:
    return sum(min(Af(t,cg(i)),Af(t,cg(i+1))) for t in range(an()+1))
assert 0<cN() and cg(0)==0 and cg(cN())==100 and 0<=kc() and 0<ka() and kc()<=50*ka() and 0<=ad(0) and 0.02<=-ab(0)*ad(0) and 0<=sum(min(0,Af(t+1,100)) for t in range(an()))+ad(0)*exp(-ab(0)*10000)-200 and ab(0)<=0 and all(0<=ab(t+1) for t in range(an()))
assert all(0<=cg(i) and 0<cg(i+1) and 0<Am(i) and 1<=Am(i)*(1/cg(i+1)-kc()*exp(-ka()*cg(i)**2)) for i in range(cN()))
assert nP()<=oN() and all(ou(261+a,i)==0 or i<nP() for a in range(oM()) for i in range(oN())) and all(0.01<oa(i) for i in range(nP())) and all(-0.01<ab(t) for t in range(an()+1))
tN=nP()*(nP()+1)//2
@table(tN)
def tp(p: Nat) -> Real:
    return oa(pI(p))+oa(pJ(p))
@table(tN)
def tk(p: Nat) -> Real:
    return ok(pI(p),pJ(p))
@table(an()+1)
def tb(t: Nat) -> Real:
    return -ab(t)
def tI(p: Real, q: Real, d: Real) -> Real:
    m=p*q/(p+q)
    x=m*d
    return vol(p+q)*sqrt(pi)**3*sum(ad(t)*tri(m+ab(t),tb(t)*x) for t in range(an()+1))
@table(tN,tN)
def tE(p: Nat, q: Nat) -> Real:
    return tk(p)*tk(q)*tI(tp(p),tp(q),sum((oP(pI(p),pJ(p),k)-oP(pI(q),pJ(q),k))**2 for k in range(3))) if q<=p else 0
@table(tN,nP(),oM())
def t1(p: Nat, i: Nat, a: Nat) -> Real:
    return sum(ou(261+a,j)*tE(max(p,ix(i,j)),min(p,ix(i,j))) for j in range(nP()))
tM=oM()*(oM()+1)//2
@table(tN,tM)
def t2(p: Nat, q: Nat) -> Real:
    return sum(ou(261+pI(q),i)*t1(p,i,pJ(q)) for i in range(nP()))
@table(tM,nP(),oM())
def t3(q: Nat, i: Nat, a: Nat) -> Real:
    return sum(ou(261+a,j)*t2(ix(i,j),q) for j in range(nP()))
@table(tM,tM)
def t4(q: Nat, p: Nat) -> Real:
    return sum(ou(261+pI(p),i)*t3(q,i,pJ(p)) for i in range(nP()))
def tA(i: Nat, j: Nat) -> Real:
    return t4(ix(i%oM(),j%oM()),ix(i//oM(),j//oM()))

def zn(b: Nat) -> Nat: ...
def zr(b: Nat) -> Nat: ...
def zo(b: Nat) -> Nat: ...
def zm() -> Nat: ...
def zp(p: Nat, q: Nat) -> Nat: ...
def zi(t: Nat, p: Nat, q: Nat) -> Nat: ...
def bs(b: Nat) -> Nat: ...
def be(b: Nat, k: Nat) -> Nat: ...
def bb(i: Nat) -> Nat: ...
def bp(i: Nat) -> Nat: ...
def zL(i: Nat) -> Real: ...
def zs(t: Nat, p: Nat, q: Nat) -> Real: ...
def zC(p: Nat, q: Nat) -> Real: ...
def zH(p: Nat, q: Nat) -> Real: ...
def zl() -> Real: ...
def zv() -> Real: ...
def mir(i: Nat) -> Nat: ...
def ps(a: Nat) -> Real: ...
def ohs(a: Nat, b: Nat) -> Real:
    return (oh(a,b)+ps(a)*ps(b)*oh(a,b))/2
@table(8,zm(),zm())
def zK(b: Nat, i: Nat, j: Nat) -> Real:
    return sum(zL(zo(b)+i*zr(b)+k)*zL(zo(b)+j*zr(b)+k) for k in range(zr(b))) if j<=i and i<zn(b) else 0
def zZ(t: Nat, p: Nat, q: Nat, r: Nat, s: Nat) -> Real:
    return zs(t,p,q)*zs(t,r,s)*zK(2*t+zp(p,q)%2,max(zi(t,p,q),zi(t,r,s)),min(zi(t,p,q),zi(t,r,s))) if zp(p,q)%2==zp(r,s)%2 else 0
def zQ(p: Nat, q: Nat, r: Nat, s: Nat) -> Real:
    return zZ(2,p,q,r,s)+zZ(3,p,q,r,s)
def zX(a: Nat, b: Nat, c: Nat, d: Nat) -> Real:
    return zZ(0,a,c,d,b)-zZ(1,a,c,d,b)-2*zZ(1,a,d,c,b)+zQ(a,b,c,d)-zC(a,c)*dl(b,d)+zl()*dl(a,c)*dl(b,d)
def z1(a: Nat, b: Nat) -> Real:
    return sum(zZ(0,a,k,b,k)+3*zZ(1,a,k,b,k)-2*zQ(k,a,k,b)-2*zQ(a,k,b,k)+zQ(k,a,b,k)+zQ(a,k,k,b) for k in range(oM()))+5*zC(a,b)-zH(a,b)-(10*zl()+zv())*dl(a,b)
z0=sum(4*zQ(p,q,p,q)-2*zQ(p,q,q,p)+2*zH(p,q)*dl(p,q) for p in range(oM()) for q in range(oM()))+30*zl()+6*zv()
assert 0<=zl() and 0<=zv() and psd(oM(),lambda a,b: zC(a,b)) and all(zC(a,b)==zC(b,a) for a in range(oM()) for b in range(oM())) and psd(oM(),lambda a,b: zH(a,b)) and psd(oM(),lambda a,b: ohs(a,b)-z1(a,b))
assert psd(2*oM(),lambda p,q: dl(p,q)-dl(p%2,q%2)*oF(261+p//2,261+q//2))
bN=oM()*oM()
@table(bN)
def sw(i: Nat) -> Nat:
    return i%oM()*oM()+i//oM()
@table(bN)
def ba(i: Nat) -> Real:
    return real(1) if sw(i)<i else -1 if i<sw(i) else sqrt(2)-1
assert all(sw(i)<bN and sw(sw(i))==i and bb(i)<4 and bp(i)<bs(bb(i)) and be(bb(i),bp(i))==i for i in range(bN))
assert all(be(b,k)<bN and bb(be(b,k))==b and bp(be(b,k))==k for b in range(4) for k in range(bs(b)))
def zY(a: Nat, b: Nat, c: Nat, d: Nat) -> Real:
    return (zX(a,b,c,d)+zX(b,a,d,c))/2
@table(bN,bN)
def fX(i: Nat, j: Nat) -> Real:
    return 2*zY(i//oM(),i%oM(),j//oM(),j%oM())
def rA(i: Nat, j: Nat) -> Real:
    return ba(i)*(ba(j)*tA(i,j)+tA(i,sw(j)))+(ba(j)*tA(sw(i),j)+tA(sw(i),sw(j)))
def rX(i: Nat, j: Nat) -> Real:
    return ba(i)*(ba(j)*fX(i,j)+fX(i,sw(j)))+(ba(j)*fX(sw(i),j)+fX(sw(i),sw(j)))
def dA(i: Nat, j: Nat) -> Real:
    return 0.00000001*dl(i,j)-(0 if bb(i)==bb(j) else rA(i,j))
def dX(i: Nat, j: Nat) -> Real:
    return 0.00000001*dl(i,j)-(0 if bb(i)==bb(j) else rX(i,j))
assert all(sum((abs(dA(i,j))+abs(dA(j,i)))/2 for j in range(bN))<=2*dA(i,i) for i in range(bN))
assert all(sum((abs(dX(i,j))+abs(dX(j,i)))/2 for j in range(bN))<=2*dX(i,i) for i in range(bN))
@table(4,bs(0),bs(0))
def bA(b: Nat, i: Nat, j: Nat) -> Real:
    return rA(be(b,i),be(b,j))+0.00000001*dl(i,j)
@table(4,bs(0),bs(0))
def bX(b: Nat, i: Nat, j: Nat) -> Real:
    return rX(be(b,i),be(b,j))+0.00000001*dl(i,j)
@table(4,bs(0),bs(0))
def bY(b: Nat, j: Nat, k: Nat) -> Real:
    return sum(bX(b,k,l)*bA(b,j,l) for l in range(bs(b))) if j<bs(b) and k<bs(b) else 0
assert all(psd(bs(b),lambda i,j: bA(b,i,j)-1/4*sum(bA(b,i,k)*bY(b,j,k) for k in range(bs(b)))-0.0000000001*dl(i,j)) for b in range(4))
assert all(mir(i)<nP() and mir(mir(i))==i and oa(mir(i))==oa(i) and ox(mir(i),0)==ox(i,0) and ox(mir(i),1)==ox(i,1) and ox(mir(i),2)==-ox(i,2) and all(ou(261+a,mir(i))*ps(a)==ou(261+a,i) for a in range(oM())) for i in range(nP()))

lC=sum(kq(a)*(kc()*exp(-ka()*sum((kx(a,k)-kx(b,k))**2 for k in range(3))))*kq(b) for a in range(vn(1)) for b in range(vn(1)))
lE=nR(0.83)-3*kc()-lC/2+6*oe()-z0

assert un()<=150 and nP()<=150 and oM()<=150 and -18.043592<=show(lE) and uB()<-17.810859
assert all(kx(a,2)==0 for a in range(vn(1)))
```

The certificate's arrays, by value or by size: ue: 8; uB = -17.81086; un = 57; ug = 7; uK = 1000; ut: 7; ua: 7 × 57; ux: 7 × 57 × 3; uC: 7 × 31 × 57; uc: 7 × 1000; uo: 7 × 1000 × 6; mir: 120; ps: 46; pI: 11325; pJ: 11325; ix: 150 × 150; oN = 720; oM = 46; nP = 120; vn = [31, 3]; gn = 25001; gr: 25002; oa: 720; ox: 720 × 3; vc: 1 × 31; va: 1 × 31; ou: 614 × 720; oY: 307 × 307; oe = -0.655; kc = 0.13; ka = 0.0045; kq: 43; kx: 43 × 3; kap = 0.9937669538418454; an = 12; ad: 13; ab = [-0.002, 0.0, 0.004, 0.009, 0.02, 0.045, 0.11, 0.3, 0.85, 2.5, 8.0, 28.0, 120.0]; cN = 1189600; cq: 11898; oh: 46 × 46; zn = [1220, 896, 1220, 896, 633, 448, 587, 448]; zr = [705, 545, 732, 551, 28, 10, 34, 15]; zo = [0, 860100, 1348420, 2241460, 2735156, 2752880, 2757360, 2777318, 2784038]; zm = 1220; zp: 46 × 46; zi: 4 × 46 × 46; zs: 4 × 46 × 46; bs = [633, 448, 587, 448]; be: 4 × 633; bb: 2116; bp: 2116; zL: 2784038; zC: 46 × 46; zH: 46 × 46; zl = 0.16564057102864088; zv = 0.0004435215319178282.

The calls to `show` printed:

```text
[-18.04359104080557661170125 +/- 6.60e-25]
```

## Proof

Comments that start with `-->` or `/->` are Lean's own output: what is new in the first goal and its hypotheses before the next tactic, apart from very long entries. In them, … is a subterm that hasn't changed since that goal or hypothesis was last shown.

```lean
-- Left out here: 1455 repetitive declarations (Config, unit, unitOf, …, pt).
section
noncomputable section
namespace W
open QM Numerics Finset Real
def ds (A B : ℕ → ℝ) : ℝ := ∑ k ∈ range 3, (A k-B k)^2
def gs (a : ℝ) (A : ℕ → ℝ) (x : Space) : ℝ := exp (-a*‖x-pt A‖^2)
def ce (a b : ℝ) (A B : ℕ → ℝ) (k : ℕ) : ℝ := (a*A k+b*B k)/(a+b)
def kk (a b : ℝ) (A B : ℕ → ℝ) : ℝ := exp (-(a*b/(a+b))*ds A B)
lemma ns (x : Space) : ‖x‖^2=x 0^2+x 1^2+x 2^2 := by simp [EuclideanSpace.norm_sq_eq,Fin.sum_univ_three]
lemma nds (A B) : ‖pt A-pt B‖^2=ds A B := by simp [ns,pt,ds,sum_range_succ]
lemma gg (a A) : gs a A=gto a (pt A) 0 := by ext x; simp [gs,gto]
lemma gT {a} (h : 0<a) (A) : Trial (gs a A) := by rw [gg]; fun_prop (disch := assumption)
lemma gm {a b : ℝ} (h : 0<a+b) (A B x) : gs a A x*gs b B x=kk a b A B*gs (a+b) (ce a b A B) x := by
  simp only [gs,kk,←exp_add]; congr 1
  --> ⊢ -a * ‖x - pt A‖ ^ 2 + -b * ‖x - pt B‖ ^ 2 = -(a * b / (a + b)) * ds A B + -(a + b) * ‖x - pt (ce a b A B)‖ ^ 2
  simp [ns,pt,ds,ce,sum_range_succ]; field_simp; /-> ⊢ (-(a * ((x.ofLp 0 - A 0) ^ 2 + (x.ofLp 1 - A 1) ^ 2 + (x.ofLp 2 - A 2) ^ 2)) + -(b * ((x.ofLp 0 - B 0) ^ 2 + (x.ofLp 1 - B 1) ^ 2 + (x.ofLp 2 - B 2) ^ 2))) * (a + b) ^ 2 = -(a * b * (a + b) * ((A 0 - B 0) ^ 2 + (A 1 - B 1) ^ 2 + (A 2 - B 2) ^ 2)) + (-b + -a) * ((x.ofLp 0 * (a + b) - (a * A 0 + b * B 0)) ^ 2 + (x.ofLp 1 * (a + b) - (a * A 1 + b * B 1)) ^ 2 + (x.ofLp 2 * (a + b) - (a * A 2 + b * B 2)) ^ 2) -/ ring
lemma gi {a} (h : 0<a) (A) : ∫ x,gs a A x=vol a := by
  have := gto_overlap (a:=a) (b:=0) (A:=pt A) (B:=0) (l:=0) (m:=0) (by simpa)
  --> this : ∫ (x : Space), gto a (pt A) 0 x * gto 0 0 0 x = ∏ k, qm_overlap a ((pt A).ofLp k) (0 k) 0 (WithLp.ofLp 0 k) (0 k)
  simpa [gto,gs,qm_overlap,qm_product,qm_expansion,vol] using this
lemma gi2 {a b : ℝ} (h : 0<a+b) (A B) : ∫ x,gs a A x*gs b B x=kk a b A B*vol (a+b) := by
  simp only [gm h,integral_const_mul,gi h]
lemma qz {i j t h u v} (e : i+j<t) : qm_expansion i j t h u v=0 := by rw [qm_expansion,if_pos e]
@[simp] lemma q000 (h u v : ℝ) : qm_expansion 0 0 0 h u v = 1 := by
  rw [qm_expansion]; simp [qz] <;> ring
@[simp] lemma q100 (h u v : ℝ) : qm_expansion 1 0 0 h u v = u := by
  rw [qm_expansion]; simp [qz] <;> ring
@[simp] lemma q101 (h u v : ℝ) : qm_expansion 1 0 1 h u v = h := by
  rw [qm_expansion]; /-> ⊢ (if 1 + 0 < 1 then 0 else if 1 > 0 then (if 1 = 0 then 0 else h * qm_expansion (1 - 1) 0 (1 - 1) h u v) + u * qm_expansion (1 - 1) 0 1 h u v + ↑(1 + 1) * qm_expansion (1 - 1) 0 (1 + 1) h u v else if 0 > 0 then (if 1 = 0 then 0 else h * qm_expansion 1 (0 - 1) (1 - 1) h u v) + v * qm_expansion 1 (0 - 1) 1 h u v + ↑(1 + 1) * qm_expansion 1 (0 - 1) (1 + 1) h u v else 1) = h -/ simp [qz] <;> ring
@[simp] lemma q200 (h u v : ℝ) : qm_expansion 2 0 0 h u v = h + u^2 := by
  rw [qm_expansion]; simp [qz] <;> ring
@[simp] lemma q201 (h u v : ℝ) : qm_expansion 2 0 1 h u v = 2*h*u := by
  rw [qm_expansion]; /-> ⊢ (if 2 + 0 < 1 then 0 else if 2 > 0 then (if 1 = 0 then 0 else h * qm_expansion (2 - 1) 0 (1 - 1) h u v) + u * qm_expansion (2 - 1) 0 1 h u v + ↑(1 + 1) * qm_expansion (2 - 1) 0 (1 + 1) h u v else if 0 > 0 then (if 1 = 0 then 0 else h * qm_expansion 2 (0 - 1) (1 - 1) h u v) + v * qm_expansion 2 (0 - 1) 1 h u v + ↑(1 + 1) * qm_expansion 2 (0 - 1) (1 + 1) h u v else 1) = 2 * h * u -/ simp [qz] <;> ring
@[simp] lemma q202 (h u v : ℝ) : qm_expansion 2 0 2 h u v = h^2 := by
  rw [qm_expansion]; /-> ⊢ (if 2 + 0 < 2 then 0 else if 2 > 0 then (if 2 = 0 then 0 else h * qm_expansion (2 - 1) 0 (2 - 1) h u v) + u * qm_expansion (2 - 1) 0 2 h u v + ↑(2 + 1) * qm_expansion (2 - 1) 0 (2 + 1) h u v else if 0 > 0 then (if 2 = 0 then 0 else h * qm_expansion 2 (0 - 1) (2 - 1) h u v) + v * qm_expansion 2 (0 - 1) 2 h u v + ↑(2 + 1) * qm_expansion 2 (0 - 1) (2 + 1) h u v else 1) = h ^ 2 -/ simp [qz] <;> ring
@[simp] lemma q010 (h u v : ℝ) : qm_expansion 0 1 0 h u v = v := by
  rw [qm_expansion]; simp [qz] <;> ring
@[simp] lemma q011 (h u v : ℝ) : qm_expansion 0 1 1 h u v = h := by
  rw [qm_expansion]; simp [qz] <;> ring
@[simp] lemma q110 (h u v : ℝ) : qm_expansion 1 1 0 h u v = h + u*v := by
  rw [qm_expansion]; simp [qz] <;> ring
@[simp] lemma q111 (h u v : ℝ) : qm_expansion 1 1 1 h u v = h*u + h*v := by
  rw [qm_expansion]; /-> ⊢ (if 1 + 1 < 1 then 0 else if 1 > 0 then (if 1 = 0 then 0 else h * qm_expansion (1 - 1) 1 (1 - 1) h u v) + u * qm_expansion (1 - 1) 1 1 h u v + ↑(1 + 1) * qm_expansion (1 - 1) 1 (1 + 1) h u v else if 1 > 0 then (if 1 = 0 then 0 else h * qm_expansion 1 (1 - 1) (1 - 1) h u v) + v * qm_expansion 1 (1 - 1) 1 h u v + ↑(1 + 1) * qm_expansion 1 (1 - 1) (1 + 1) h u v else 1) = h * u + h * v -/ simp [qz] <;> ring
@[simp] lemma q112 (h u v : ℝ) : qm_expansion 1 1 2 h u v = h^2 := by
  rw [qm_expansion]; simp [qz] <;> ring
@[simp] lemma q210 (h u v : ℝ) : qm_expansion 2 1 0 h u v = 2*h*u + h*v + u^2*v := by
  rw [qm_expansion]; simp [qz] <;> ring
@[simp] lemma q211 (h u v : ℝ) : qm_expansion 2 1 1 h u v = 3*h^2 + h*u^2 + 2*h*u*v := by
  rw [qm_expansion]; /-> ⊢ (if 2 + 1 < 1 then 0 else if 2 > 0 then (if 1 = 0 then 0 else h * qm_expansion (2 - 1) 1 (1 - 1) h u v) + u * qm_expansion (2 - 1) 1 1 h u v + ↑(1 + 1) * qm_expansion (2 - 1) 1 (1 + 1) h u v else if 1 > 0 then (if 1 = 0 then 0 else h * qm_expansion 2 (1 - 1) (1 - 1) h u v) + v * qm_expansion 2 (1 - 1) 1 h u v + ↑(1 + 1) * qm_expansion 2 (1 - 1) (1 + 1) h u v else 1) = … -/ simp [qz] <;> ring
@[simp] lemma q212 (h u v : ℝ) : qm_expansion 2 1 2 h u v = 2*h^2*u + h^2*v := by
  rw [qm_expansion]; /-> ⊢ (if 2 + 1 < 2 then 0 else if 2 > 0 then (if 2 = 0 then 0 else h * qm_expansion (2 - 1) 1 (2 - 1) h u v) + u * qm_expansion (2 - 1) 1 2 h u v + ↑(2 + 1) * qm_expansion (2 - 1) 1 (2 + 1) h u v else if 1 > 0 then (if 2 = 0 then 0 else h * qm_expansion 2 (1 - 1) (2 - 1) h u v) + v * qm_expansion 2 (1 - 1) 2 h u v + ↑(2 + 1) * qm_expansion 2 (1 - 1) (2 + 1) h u v else 1) = 2 * h ^ 2 * u + h ^ 2 * v -/ simp [qz] <;> ring
@[simp] lemma q213 (h u v : ℝ) : qm_expansion 2 1 3 h u v = h^3 := by
  rw [qm_expansion]; simp [qz] <;> ring
@[simp] lemma q020 (h u v : ℝ) : qm_expansion 0 2 0 h u v = h + v^2 := by
  rw [qm_expansion]; simp [qz] <;> ring
@[simp] lemma q021 (h u v : ℝ) : qm_expansion 0 2 1 h u v = 2*h*v := by
  rw [qm_expansion]; /-> ⊢ (if 0 + 2 < 1 then 0 else if 0 > 0 then (if 1 = 0 then 0 else h * qm_expansion (0 - 1) 2 (1 - 1) h u v) + u * qm_expansion (0 - 1) 2 1 h u v + ↑(1 + 1) * qm_expansion (0 - 1) 2 (1 + 1) h u v else if 2 > 0 then (if 1 = 0 then 0 else h * qm_expansion 0 (2 - 1) (1 - 1) h u v) + v * qm_expansion 0 (2 - 1) 1 h u v + ↑(1 + 1) * qm_expansion 0 (2 - 1) (1 + 1) h u v else 1) = 2 * h * v -/ simp [qz] <;> ring
@[simp] lemma q022 (h u v : ℝ) : qm_expansion 0 2 2 h u v = h^2 := by
  rw [qm_expansion]; simp [qz] <;> ring
@[simp] lemma q120 (h u v : ℝ) : qm_expansion 1 2 0 h u v = h*u + 2*h*v + u*v^2 := by
  rw [qm_expansion]; simp [qz] <;> ring
@[simp] lemma q121 (h u v : ℝ) : qm_expansion 1 2 1 h u v = 3*h^2 + 2*h*u*v + h*v^2 := by
  rw [qm_expansion]; /-> ⊢ (if 1 + 2 < 1 then 0 else if 1 > 0 then (if 1 = 0 then 0 else h * qm_expansion (1 - 1) 2 (1 - 1) h u v) + u * qm_expansion (1 - 1) 2 1 h u v + ↑(1 + 1) * qm_expansion (1 - 1) 2 (1 + 1) h u v else if 2 > 0 then (if 1 = 0 then 0 else h * qm_expansion 1 (2 - 1) (1 - 1) h u v) + v * qm_expansion 1 (2 - 1) 1 h u v + ↑(1 + 1) * qm_expansion 1 (2 - 1) (1 + 1) h u v else 1) = … -/ simp [qz] <;> ring
@[simp] lemma q122 (h u v : ℝ) : qm_expansion 1 2 2 h u v = h^2*u + 2*h^2*v := by
  rw [qm_expansion]; /-> ⊢ (if 1 + 2 < 2 then 0 else if 1 > 0 then (if 2 = 0 then 0 else h * qm_expansion (1 - 1) 2 (2 - 1) h u v) + u * qm_expansion (1 - 1) 2 2 h u v + ↑(2 + 1) * qm_expansion (1 - 1) 2 (2 + 1) h u v else if 2 > 0 then (if 2 = 0 then 0 else h * qm_expansion 1 (2 - 1) (2 - 1) h u v) + v * qm_expansion 1 (2 - 1) 2 h u v + ↑(2 + 1) * qm_expansion 1 (2 - 1) (2 + 1) h u v else 1) = h ^ 2 * u + 2 * h ^ 2 * v -/ simp [qz] <;> ring
@[simp] lemma q123 (h u v : ℝ) : qm_expansion 1 2 3 h u v = h^3 := by
  rw [qm_expansion]; simp [qz] <;> ring
@[simp] lemma q220 (h u v : ℝ) : qm_expansion 2 2 0 h u v = 3*h^2 + h*u^2 + 4*h*u*v + h*v^2 + u^2*v^2 := by
  rw [qm_expansion]; simp [qz] <;> ring
@[simp] lemma q221 (h u v : ℝ) : qm_expansion 2 2 1 h u v = 6*h^2*u + 6*h^2*v + 2*h*u^2*v + 2*h*u*v^2 := by
  rw [qm_expansion]; simp [qz] <;> ring
@[simp] lemma q222 (h u v : ℝ) : qm_expansion 2 2 2 h u v = 6*h^3 + h^2*u^2 + 4*h^2*u*v + h^2*v^2 := by
  rw [qm_expansion]; /-> ⊢ (if 2 + 2 < 2 then 0 else if 2 > 0 then (if 2 = 0 then 0 else h * qm_expansion (2 - 1) 2 (2 - 1) h u v) + u * qm_expansion (2 - 1) 2 2 h u v + ↑(2 + 1) * qm_expansion (2 - 1) 2 (2 + 1) h u v else if 2 > 0 then (if 2 = 0 then 0 else h * qm_expansion 2 (2 - 1) (2 - 1) h u v) + v * qm_expansion 2 (2 - 1) 2 h u v + ↑(2 + 1) * qm_expansion 2 (2 - 1) (2 + 1) h u v else 1) = … -/ simp [qz] <;> ring
@[simp] lemma q223 (h u v : ℝ) : qm_expansion 2 2 3 h u v = 2*h^3*u + 2*h^3*v := by
  rw [qm_expansion]; /-> ⊢ (if 2 + 2 < 3 then 0 else if 2 > 0 then (if 3 = 0 then 0 else h * qm_expansion (2 - 1) 2 (3 - 1) h u v) + u * qm_expansion (2 - 1) 2 3 h u v + ↑(3 + 1) * qm_expansion (2 - 1) 2 (3 + 1) h u v else if 2 > 0 then (if 3 = 0 then 0 else h * qm_expansion 2 (2 - 1) (3 - 1) h u v) + v * qm_expansion 2 (2 - 1) 3 h u v + ↑(3 + 1) * qm_expansion 2 (2 - 1) (3 + 1) h u v else 1) = 2 * h ^ 3 * u + 2 * h ^ 3 * v -/ simp [qz] <;> ring
@[simp] lemma q224 (h u v : ℝ) : qm_expansion 2 2 4 h u v = h^4 := by
  rw [qm_expansion]; simp [qz] <;> ring
def tf (a : ℝ) (A : ℕ → ℝ) (x : Space) := a*(3-2*a*‖x-pt A‖^2)
lemma g2 {p} (h : 0<p) (P A) : ∫ x,‖x-pt A‖^2*gs p P x=vol p*(3/2/p+ds P A) := by
  have T := gT h P
  --> T : Trial (gs p P)
  have H (k : Fin 3) : ∫ x:Space,(x k-pt A k)^2*gs p P x=vol p*(1/2/p+(pt P k-pt A k)^2) := by
    have := gto_triple (a:=0) (b:=0) (c:=p) (A:=pt A) (B:=0) (C:=pt P) (l:=Pi.single k 2) (m:=0) (n:=0) (by simpa)
    --> this : ∫ (x : Space), gto p (pt P) 0 x * (gto 0 (pt A) (Pi.single k 2) x * gto 0 0 0 x) = ∏ k_1, qm_triple 0 ((pt A).ofLp k_1) (Pi.single k 2 k_1) 0 (WithLp.ofLp 0 k_1) (0 k_1) p ((pt P).ofLp k_1) (0 k_1)
    convert this using 1
    --> ⊢ … = ∫ (x : Space), gto p (pt P) 0 x * (gto 0 (pt A) (Pi.single k 2) x * gto 0 0 0 x)
    · congr 1; ext x; /-> x : Space  ⊢ (x.ofLp k - (pt A).ofLp k) ^ 2 * gs p P x = gto p (pt P) 0 x * (gto 0 (pt A) (Pi.single k 2) x * gto 0 0 0 x) -/ fin_cases k <;> simp [gto,gs,Fin.prod_univ_three,mul_comm]
    --> ⊢ … = ∏ k_1, qm_triple 0 ((pt A).ofLp k_1) (Pi.single k 2 k_1) 0 (WithLp.ofLp 0 k_1) (0 k_1) p ((pt P).ofLp k_1) (0 k_1)
    · fin_cases k <;> simp [Fin.prod_univ_three,qm_triple,vol,h.ne'] <;> ring
  simp only [ns,PiLp.sub_apply,add_mul]
  --> ⊢ ∫ (x : Space), (x.ofLp 0 - (pt A).ofLp 0) ^ 2 * gs p P x + (x.ofLp 1 - (pt A).ofLp 1) ^ 2 * gs p P x + (x.ofLp 2 - (pt A).ofLp 2) ^ 2 * gs p P x = vol p * (3 / 2 / p + ds P A)
  simp (disch := fun_prop) only [integral_add,H]
  --> ⊢ vol p * (1 / 2 / p + ((pt P).ofLp 0 - (pt A).ofLp 0) ^ 2) + vol p * (1 / 2 / p + ((pt P).ofLp 1 - (pt A).ofLp 1) ^ 2) + vol p * (1 / 2 / p + ((pt P).ofLp 2 - (pt A).ofLp 2) ^ 2) = vol p * (3 / 2 / p + ds P A)
  simp [pt,ds,sum_range_succ]; /-> ⊢ vol p * (2⁻¹ / p + (P 0 - A 0) ^ 2) + vol p * (2⁻¹ / p + (P 1 - A 1) ^ 2) + vol p * (2⁻¹ / p + (P 2 - A 2) ^ 2) = vol p * (3 / 2 / p + ((P 0 - A 0) ^ 2 + (P 1 - A 1) ^ 2 + (P 2 - A 2) ^ 2)) -/ ring
set_option maxHeartbeats 800000 in
lemma g4 {p} (h : 0<p) (P A B) : ∫ x,‖x-pt A‖^2*‖x-pt B‖^2*gs p P x=vol p*((3/2/p+ds P A)*(3/2/p+ds P B)+3/2/p^2+(ds P A+ds P B-ds A B)/p) := by
  have T := gT h P
  --> T : Trial (gs p P)
  have H (k l : Fin 3) : ∫ x:Space,(x k-pt A k)^2*(x l-pt B l)^2*gs p P x=vol p*((1/2/p+(pt P k-pt A k)^2)*(1/2/p+(pt P l-pt B l)^2)+if k=l then 1/2/p^2+2/p*(pt P k-pt A k)*(pt P k-pt B k) else 0) := by
    have := gto_triple (a:=0) (b:=0) (c:=p) (A:=pt A) (B:=pt B) (C:=pt P) (l:=Pi.single k 2) (m:=Pi.single l 2) (n:=0) (by simpa)
    --> this : ∫ (x : Space), gto p (pt P) 0 x * (gto 0 (pt A) (Pi.single k 2) x * gto 0 (pt B) (Pi.single l 2) x) = ∏ k_1, qm_triple 0 ((pt A).ofLp k_1) (Pi.single k 2 k_1) 0 ((pt B).ofLp k_1) (Pi.single l 2 k_1) p ((pt P).ofLp k_1) (0 k_1)
    convert this using 1
    --> ⊢ … = ∫ (x : Space), gto p (pt P) 0 x * (gto 0 (pt A) (Pi.single k 2) x * gto 0 (pt B) (Pi.single l 2) x)
    · congr 1; ext x; /-> x : Space  ⊢ (x.ofLp k - (pt A).ofLp k) ^ 2 * (x.ofLp l - (pt B).ofLp l) ^ 2 * gs p P x = gto p (pt P) 0 x * (gto 0 (pt A) (Pi.single k 2) x * gto 0 (pt B) (Pi.single l 2) x) -/ fin_cases k <;> fin_cases l <;> simp [gto,gs,Fin.prod_univ_three,mul_comm]
    --> ⊢ … = ∏ k_1, qm_triple 0 ((pt A).ofLp k_1) (Pi.single k 2 k_1) 0 ((pt B).ofLp k_1) (Pi.single l 2 k_1) p ((pt P).ofLp k_1) (0 k_1)
    · fin_cases k <;> fin_cases l <;> simp [Fin.prod_univ_three,qm_triple,vol,h.ne'] <;> ring
  conv_lhs => simp only [ns,PiLp.sub_apply,add_mul,mul_add]
  simp (disch := fun_prop) only [integral_add,H]
  simp [pt,ds,sum_range_succ]; ring
lemma gt1 {p} (h : 0<p) (P a A) : ∫ x,tf a A x*gs p P x=vol p*(a*(3-2*a*(3/2/p+ds P A))) := by
  have T := gT h P
  --> T : Trial (gs p P)
  have e (x) : tf a A x*gs p P x=3*a*gs p P x-2*a^2*(‖x-pt A‖^2*gs p P x) := by unfold tf; /-> ⊢ a * (3 - 2 * a * ‖x - pt A‖ ^ 2) * gs p P x = 3 * a * gs p P x - 2 * a ^ 2 * (‖x - pt A‖ ^ 2 * gs p P x) -/ ring
  simp (disch := fun_prop) only [e,integral_sub,integral_const_mul,gi h,g2 h]; /-> ⊢ 3 * a * vol p - 2 * a ^ 2 * (vol p * (3 / 2 / p + ds P A)) = vol p * (a * (3 - 2 * a * (3 / 2 / p + ds P A))) -/ ring
lemma dce {a b : ℝ} (h : 0<a+b) (A B) : ds (ce a b A B) A=(b/(a+b))^2*ds A B ∧ ds (ce a b A B) B=(a/(a+b))^2*ds A B := by
  constructor <;> simp [ds,ce,sum_range_succ] <;> field_simp <;> ring
lemma gt2 {a b : ℝ} (h : 0<a+b) (A B) : ∫ x,tf a A x*tf b B x*gs (a+b) (ce a b A B) x=vol (a+b)*((a*b/(a+b))^2*(15-20*(a*b/(a+b))*ds A B+4*(a*b/(a+b)*ds A B)^2)) := by
  have T := gT h (ce a b A B)
  --> T : Trial (gs (a + b) (ce a b A B))
  have e (x) (g:ℝ) : tf a A x*tf b B x*g=3*b*(tf a A x*g)-6*a*b^2*(‖x-pt B‖^2*g)+4*a^2*b^2*(‖x-pt A‖^2*‖x-pt B‖^2*g) := by unfold tf; /-> ⊢ a * (3 - 2 * a * ‖x - pt A‖ ^ 2) * (b * (3 - 2 * b * ‖x - pt B‖ ^ 2)) * g = 3 * b * (a * (3 - 2 * a * ‖x - pt A‖ ^ 2) * g) - … + … -/ ring
  have : Tempered (tf a A) := by unfold tf; /-> ⊢ Tempered fun x => a * (3 - 2 * a * ‖x - pt A‖ ^ 2) -/ fun_prop
  simp (disch := fun_prop) only [e,integral_sub,integral_add,integral_const_mul,gt1 h,g2 h,g4 h,dce h]; field_simp; ring
lemma kin {a} (h : 0<a) (A) {f} (hf : Trial f) : form₁ (fun _=>0) (gs a A) f=∫ x,tf a A x*gs a A x*f x := by
  have T := gT h A
  --> T : Trial (gs a A)
  refine green₁ [] (by fun_prop) T hf (by unfold tf; fun_prop) (fun x _=>ContDiff.contDiffAt (by rw [gg]; fun_prop)) fun x _=>?_
  --> x : Space;  x✝ : x ∉ []  ⊢ -lap (gs a A) x / 2 + 0 * gs a A x = tf a A x * gs a A x
  rw [gg,lap_gto]; simp [gto,tf,ns,Fin.sum_univ_three,Fin.prod_univ_three]; ring
lemma pc {p:ℝ} (h : 0<p) (A) : productCentre p A 0 0=A := by ext k; /-> k : Fin 3  ⊢ (productCentre p A 0 0).ofLp k = A.ofLp k -/ simp [productCentre,h.ne']
lemma hc0 (p x) : hermiteCoulomb 0 p ![0,0,0] x=boys 0 (p*‖x‖^2) := by
  simp [hermiteCoulomb_zero,ns]
lemma gc {p} (h : 0<p) (P C) : ∫ x,1/‖x-pt C‖*gs p P x=2*π/p*boys 0 (p*ds P C) := by
  have := gto_coulomb (a:=p) (b:=0) (A:=pt P) (B:=0) (C:=pt C) (l:=0) (m:=0) (by simpa)
  --> this : ∫ (x : Space), 1 / ‖x - pt C‖ * (gto p (pt P) 0 x * gto 0 0 0 x) = 2 * π / (p + 0) * hermiteSum p (pt P) 0 0 0 0 fun t => hermiteCoulomb 0 (p + 0) t (productCentre p (pt P) 0 0 - pt C)
  simpa [gto,gs,hermiteSum,qm_product,qm_expansion,pc h,hc0,nds] using this
lemma gr2 {p q} (h : 0<p) (k : 0<q) (P Q) : ∫ x,∫ y,gs p P x*gs q Q y/‖x-y‖=rep p q (ds P Q) := by
  have := gto_repulsion (a:=p) (b:=0) (c:=q) (d:=0) (A:=pt P) (B:=0) (C:=pt Q) (D:=0) (l:=0) (m:=0) (n:=0) (o:=0) (by simpa) (by simpa)
  --> this : ∫ (x : Space) (y : Space), gto p (pt P) 0 x * gto 0 0 0 x * (gto q (pt Q) 0 y * gto 0 0 0 y) / ‖x - y‖ = 2 * π ^ 2 * √(π / (p + 0 + (q + 0))) / ((p + 0) * (q + 0)) * hermiteSum p (pt P) 0 0 0 0 fun t => hermiteSum q (pt Q) 0 0 0 0 fun s => (-1) ^ (s 0 + s 1 + s 2) * hermiteCoulomb 0 ((p + 0) * (q + 0) / (p + 0 + (q + 0))) (t + s) (productCentre p (pt P) 0 0 - productCentre q (pt Q) 0 0)
  simpa [gto,gs,hermiteSum,qm_product,qm_expansion,pc h,pc k,hc0,nds,rep] using this
lemma dsc (A B) : ds A B=ds B A := sum_congr rfl fun _ _=>by ring
lemma sc {n} {f g : ℕ → ℝ} (h : ∀ i<n,f i=g i) : ∑ i∈range n,f i=∑ i∈range n,g i := sum_congr rfl fun i hi=>h i (mem_range.1 hi)
lemma ic {X} [MeasureSpace X] {f g : X → ℝ} (h : ∀ x,f x=g x) : ∫ x,f x=∫ x,g x := by simp only [h]
def er (F : ℝ → ℝ → ℝ → ℝ) (a : ℕ → ℝ) (X : ℕ → ℕ → ℝ) (i j k l : ℕ) := kk (a i) (a j) (X i) (X j)*kk (a k) (a l) (X k) (X l)*F (a i+a j) (a k+a l) (ds (ce (a i) (a j) (X i) (X j)) (ce (a k) (a l) (X k) (X l)))
def half (n : ℕ) (C : ℕ → ℕ → ℝ) (f : ℕ → ℝ) (p : ℕ) := ∑ i∈range n,C (pI p) i*∑ j∈range n,C (pJ p) j*f (ix i j)
lemma halfe (h : Ba.Facts) (n C f) {a b} (ha : a<150) (hb : b<150) : half n C f (ix a b)=∑ i∈range n,∑ j∈range n,C a i*C b j*f (ix i j) ∨ 150<n := by
  by_cases hn : 150<n; /-> hn : 150 < n -/ exact .inr hn
  --> hn : ¬150 < n
  left
  --> ⊢ half n C f (ix a b) = ∑ i ∈ range n, ∑ j ∈ range n, C a i * C b j * f (ix i j)
  rcases (h.1 a ha b hb).2 with e|e <;> simp only [half,e,mul_sum,mul_assoc]
  --> e : pI (ix a b) = b ∧ pJ (ix a b) = a
  --> ⊢ ∑ x ∈ range n, ∑ i ∈ range n, C b x * (C a i * f (ix x i)) = ∑ x ∈ range n, ∑ x_1 ∈ range n, C a x * (C b x_1 * f (ix x x_1))
  rw [sum_comm]; refine sc fun i hi=>sc fun j hj=>?_
  --> i : ℕ;  hi : i < n;  j : ℕ;  hj : j < n
  --> ⊢ C b j * (C a i * f (ix j i)) = C a i * (C b j * f (ix i j))
  rw [(h.1 i (by omega) j (by omega)).1]; /-> ⊢ C b j * (C a i * f (ix j i)) = C a i * (C b j * f (ix j i)) -/ ring
lemma trans (h : Ba.Facts) {n} (hn : n≤150) (C F e X) (hF : ∀ p q d,F p q d=F q p d) (E : ℕ → ℕ → ℝ)
    (hE : ∀ p q,E p q=if q≤p then er F e X (pI p) (pJ p) (pI q) (pJ q) else 0) {a b c d} (ha : a<150) (hb : b<150) (hc : c<150) (hd : d<150) :
    half n C (fun p=>half n C (fun q=>E (max p q) (min p q)) (ix c d)) (ix a b)=∑ i∈range n,∑ j∈range n,∑ k∈range n,∑ l∈range n,C a i*C b j*er F e X i j k l*(C c k*C d l) := by
  have s1 (i j k l) : er F e X i j k l=er F e X k l i j := by unfold er; rw [hF,dsc]; /-> ⊢ kk (e i) (e j) (X i) (X j) * kk (e k) (e l) (X k) (X l) * F (e k + e l) (e i + e j) (ds (ce (e k) (e l) (X k) (X l)) (ce (e i) (e j) (X i) (X j))) = kk (e k) (e l) (X k) (X l) * kk (e i) (e j) (X i) (X j) * F (e k + e l) (e i + e j) (ds (ce (e k) (e l) (X k) (X l)) (ce (e i) (e j) (X i) (X j))) -/ ring
  have s2 (i j k l) : er F e X i j k l=er F e X j i k l := by
    unfold er kk ce; rw [dsc (X i)]; simp only [add_comm,mul_comm]
  have s3 (i j k l) : er F e X i j k l=er F e X i j l k := by rw [s1,s2,s1]
  have e1 (p q) : E (max p q) (min p q)=er F e X (pI p) (pJ p) (pI q) (pJ q) := by
    rcases le_total p q with o|o <;> simp [hE,o]; /-> o : p ≤ q  ⊢ er F e X (pI q) (pJ q) (pI p) (pJ p) = er F e X (pI p) (pJ p) (pI q) (pJ q) -/ apply s1
  rw [(halfe h _ _ _ ha hb).resolve_right (by omega)]
  --> ⊢ ∑ i ∈ range n, ∑ j ∈ range n, C a i * C b j * half n C (fun q => E (max (ix i j) q) (min (ix i j) q)) (ix c d) = …
  refine sc fun i hi=>sc fun j hj=>?_
  --> i : ℕ;  hi : i < n;  j : ℕ;  hj : j < n
  --> ⊢ C a i * C b j * half n C (fun q => E (max (ix i j) q) (min (ix i j) q)) (ix c d) = ∑ k ∈ range n, ∑ l ∈ range n, C a i * C b j * er F e X i j k l * (C c k * C d l)
  rw [(halfe h _ _ _ hc hd).resolve_right (by omega)]; simp only [mul_sum]
  --> ⊢ ∑ x ∈ range n, ∑ i_1 ∈ range n, C a i * C b j * (C c x * C d i_1 * E (max (ix i j) (ix x i_1)) (min (ix i j) (ix x i_1))) = …
  refine sc fun k hk=>sc fun l hl=>?_
  --> k : ℕ;  hk : k < n;  l : ℕ;  hl : l < n
  --> ⊢ C a i * C b j * (C c k * C d l * E (max (ix i j) (ix k l)) (min (ix i j) (ix k l))) = …
  have : E (max (ix i j) (ix k l)) (min (ix i j) (ix k l))=er F e X i j k l := by
    rcases (h.1 i (by omega) j (by omega)).2 with u|u <;> rcases (h.1 k (by omega) l (by omega)).2 with v|v <;> simp only [e1,u,v]
    --> u : pI (ix i j) = i ∧ pJ (ix i j) = j;  v : pI (ix k l) = l ∧ pJ (ix k l) = k
    --> ⊢ er F e X i j l k = er F e X i j k l
    exacts [s3 ..,s2 ..,by rw [s2,s3]]
  rw [this]; /-> ⊢ C a i * C b j * (C c k * C d l * er F e X i j k l) = C a i * C b j * er F e X i j k l * (C c k * C d l) -/ ring
def nu (t : ℝ) := nucleiOf 3 nZ fun a k=>t*nX a k
lemma dil (t) : dilated t nuclei=nu t := by
  simp [dilated,nuclei,nu,nucleiOf,List.range_succ,nZ,nX]
  --> ⊢ t • !₂[-0.492, 48e-3, 0] = !₂[-(t * 0.492), t * 48e-3, 0] ∧ t • !₂[-2.955, -0.105, 0] = !₂[-(t * 2.955), -(t * 0.105), 0] ∧ t • !₂[2.462, -44e-3, 0] = !₂[t * 2.462, -(t * 44e-3), 0]
  refine ⟨?_,?_,?_⟩ <;> ext k <;> fin_cases k <;> simp
end W
end
end

-- Module Up
def Up.Facts : Prop :=
  (((0 : ℕ) < (Numerics.«ug»)) ∧ (((Numerics.«ue» (0 : ℕ)) ≤ (0.83 : ℝ)) ∧ ((1.2 : ℝ) ≤ (Numerics.«ue» (Numerics.«ug»))))) ∧
  (∀ «g» : ℕ, «g» < (Numerics.«ug») → (∀ «i» : ℕ, «i» < (Numerics.«un») → ((0 : ℝ) < (Numerics.«ua» «g» «i»)))) ∧
  (∀ «g» : ℕ, «g» < (Numerics.«ug») → … (the rest restates the numerics in Lean)
section

end

-- Module U2
section
noncomputable section
set_option autoImplicit false
namespace W
open QM Numerics Finset Real QM.CI
def ubs (g i : ℕ) := gs (ua g i) (ux g i)
def uor (g : ℕ) := combine un (ubs g) (uU g)
def nv (t : ℝ) (y : Space) : ℝ := -((nu t).map fun n => n.1 / ‖y - n.2‖).sum
lemma nve (t) : nv t=fun y=>-∑ a∈range 3,nZ a/‖y-pt fun k=>t*nX a k‖ := by ext y; simp only [nv,nu,sum_nucleiOf]; /-> y : Space  ⊢ -∑ x ∈ range 3, nZ x / ‖y - !₂[t * nX x 0, t * nX x 1, t * nX x 2]‖ = … -/ rfl
lemma nvW (t) : Weight (nv t) := by rw [nve]; /-> ⊢ Weight fun y => -∑ a ∈ range 3, nZ a / ‖y - pt fun k => t * nX a k‖ -/ fun_prop
lemma fsplit {v f g} (hv : Weight v) (hf : Trial f) (hg : Trial g) : form₁ v f g=form₁ (fun _=>0) f g+∫ x,v x*(f x*g x) := by
  simp only [form₁,zero_mul,add_zero]; rw [integral_add] <;> fun_prop
lemma gk {a b} (ha : 0<a) (hb : 0<b) (A B) : form₁ (fun _=>0) (gs a A) (gs b B)=kk a b A B*vol (a+b)*(a*b/(a+b)*(3-2*(a*b/(a+b))*ds A B)) := by
  have h := add_pos ha hb
  --> h : 0 < a + b
  rw [kin ha A (gT hb B)]
  --> ⊢ ∫ (x : Space), tf a A x * gs a A x * gs b B x = …
  simp only [mul_assoc,gm h,mul_left_comm (tf _ _ _),integral_const_mul,gt1 h,dce h]; field_simp; /-> ⊢ kk a b A B * vol (a + b) * ((a + b) ^ 2 * 3 - a * ((a + b) * 3 + b ^ 2 * 2 * ds A B)) = kk a b A B * b * vol (a + b) * ((a + b) * 3 - a * b * 2 * ds A B) -/ ring
lemma gv {a b} (ha : 0<a) (hb : 0<b) (A B t) : ∫ x,nv t x*(gs a A x*gs b B x)= -∑ c∈range 3,nZ c*(kk a b A B*(2*π/(a+b)*boys 0 ((a+b)*ds (ce a b A B) fun k=>t*nX c k))) := by
  have h := add_pos ha hb
  --> h : 0 < a + b
  have := gT h (ce a b A B)
  --> this : Trial (gs (a + b) (ce a b A B))
  simp only [nve,gm h,neg_mul,integral_neg,sum_mul,←gc h,←integral_const_mul]
  --> ⊢ -∫ (a_1 : Space), ∑ i ∈ range 3, nZ i / ‖a_1 - pt fun k => t * nX i k‖ * (kk a b A B * gs (a + b) (ce a b A B) a_1) = -∑ x ∈ range 3, ∫ (a_1 : Space), nZ x * (kk a b A B * (1 / ‖a_1 - pt fun k => t * nX x k‖ * gs (a + b) (ce a b A B) a_1))
  rw [integral_finsetSum _ fun _ _=>by fun_prop]; congr 1; /-> ⊢ ∑ i ∈ range 3, ∫ (a_1 : Space), … = … -/ exact sc fun _ _=>ic fun _=>by ring
def oc (g i : ℕ) := (range 6).image (uo g i)
def mk (A : Finset ℕ) := ∑ p∈A,2^p
lemma mki (A B) : A=B ↔ mk A=mk B := (Finset.geomSum_injective (le_refl 2)).eq_iff.symm
lemma mke {A p} (h : p∈A) : mk (A.erase p)+2^p=mk A := sum_erase_add _ _ h
lemma dbb {A} (h : A⊆range 62) (B) : dot 62 (basis A) (basis B)=if A=B then 1 else 0 := by
  rw [dot_basis h]; /-> ⊢ basis B A = if A = B then 1 else 0 -/ simp [basis,Pi.single_apply]
lemma phe {A p} (h : p∈A) (r) : phase r (A.erase p)=phase r A*sg p r := by
  unfold phase sg; rw [←prod_erase_mul _ _ h]; split <;> simp
lemma d1 {A} (h : A⊆range 62) (B p q) : dot 62 (ann p (basis A)) (ann q (basis B))=if p∈A then if q∈B then if A.erase p=B.erase q then phase p A*phase q B else 0 else 0 else 0 := by
  by_cases a : p∈A <;> by_cases b : q∈B <;> simp [ann_basis,a,b,dbb ((erase_subset _ _).trans h),mul_comm]
lemma d2 {A} (h : A⊆range 62) (B p q r s) : dot 62 (ann r (ann p (basis A))) (ann s (ann q (basis B)))=if p∈A then if q∈B then if r∈A then if s∈B then if r≠p ∧ s≠q ∧ (A.erase p).erase r=(B.erase q).erase s then phase p A*phase q B*phase r A*phase s B*sg p r*sg q s else 0 else 0 else 0 else 0 else 0 := by
  rw [ann_basis,ann_basis]
  --> ⊢ ((dot 62) ((ann r) (if p ∈ A then phase p A • basis (A.erase p) else 0))) ((ann s) (if q ∈ B then phase q B • basis (B.erase q) else 0)) = …
  by_cases a : p∈A; swap; /-> a : p ∉ A -/ simp [a]
  --> a : p ∈ A
  by_cases b : q∈B; swap; /-> b : q ∉ B -/ simp [b]
  --> b : q ∈ B
  simp only [a,b,if_true,map_smul,LinearMap.smul_apply,smul_eq_mul,d1 ((erase_subset _ _).trans h),phe a,phe b,mem_erase,ite_and]
  --> ⊢ phase q B * (phase p A * if r ≠ p then if r ∈ A then if s ≠ q then if s ∈ B then if … then phase r A * sg p r * (phase s B * sg q s) else 0 else 0 else 0 else 0 else 0) = if r ∈ A then if s ∈ B then if r ≠ p then if s ≠ q then if (A.erase p).erase r = (B.erase q).erase s then … else 0 else 0 else 0 else 0 else 0
  split_ifs <;> ring
def Good (g i : ℕ) := ∀ k<6,uo g i k<62 ∧ uo g i k%2=k%2 ∧ ∀ l<6,k=l ∨ uo g i k≠uo g i l
section
variable {g i j : ℕ}
lemma Good.inj (h : Good g i) : Set.InjOn (uo g i) (range 6) := fun k hk l hl e=>((h k (by simpa using hk)).2.2 l (by simpa using hl)).resolve_right (not_not.2 e)
lemma Good.sub (h : Good g i) : oc g i⊆range 62 := image_subset_iff.2 fun k hk=>mem_range.2 (h k (mem_range.1 hk)).1
lemma Good.sum (h : Good g i) {M} [AddCommMonoid M] (f : ℕ → M) : ∑ p∈oc g i,f p=∑ k∈range 6,f (uo g i k) := sum_image h.inj
lemma Good.m (h : Good g i) : mk (oc g i)=um g i := h.sum _
lemma Good.ph (h : Good g i) (k) : phase (uo g i k) (oc g i)=uf g i k := by
  unfold phase oc; rw [prod_image h.inj]; /-> ⊢ (∏ x ∈ range 6, if uo g i x < uo g i k then -1 else 1) = uf g i k -/ simp only [uf,sg,Nat.cast_one]
lemma Good.card (h : Good g i) : #(oc g i)=6 := by rw [oc,card_image_of_injOn h.inj]; /-> ⊢ #(range 6) = 6 -/ simp
lemma Good.sec (h : Good g i) : basis (oc g i)∈sector 62 (·%2) 3 3 := by
  refine basis_mem ⟨h.sub,h.card,?_,?_⟩ <;> rw [card_filter,h.sum,sum_congr rfl fun k hk=>by rw [(h k (mem_range.1 hk)).2.1]] <;> rfl
lemma ocm (g i) {k} (h : k<6) : uo g i k∈oc g i := mem_image_of_mem _ (mem_range.2 h)
lemma elem (a : Good g i) (b : Good g j) (c z) (w : ℝ) :
    CI.element 62 (·%2) c (fun p q=>if z=0 then uTo g (p/2) (q/2) else uHo g (p/2) (q/2)) (fun p q r s=>w*u4 g (ix (r/2) (s/2)) (ix (p/2) (q/2))) (basis (oc g i)) (basis (oc g j))=if uI g i j<4 then 0 else c*e0 g i j+e1 g z i j+w*e2 g i j/2 := by
  have R {A} (h : A⊆range 62) (f : ℕ → ℝ) : ∑ p∈range 62,(if p∈A then f p else 0)=∑ p∈A,f p := by rw [sum_ite_mem,inter_eq_right.2 h]
  have mi (x y : ℝ) (p : Prop) [Decidable p] : x*(if p then y else 0)=if p then x*y else 0 := by simp
  simp only [CI.element,d2 a.sub,d1 a.sub,dbb a.sub,mi,sum_ite_irrel,sum_const_zero,R a.sub,R b.sub]
  by_cases u : uI g i j<4
  --> u : uI g i j < 4  ⊢ (long)
  · have e : #(oc g i∩oc g j)=uI g i j := by
      have : #(oc g i∩oc g j)=∑ p∈oc g i,∑ q∈oc g j,if p=q then 1 else 0 := by simp
      rw [this]; simp only [a.sum,b.sum]; /-> ⊢ (∑ k ∈ range 6, ∑ k_1 ∈ range 6, if uo g i k = uo g j k_1 then 1 else 0) = uI g i j -/ rfl
    have n (A B) (h : A⊆oc g i) (k : B⊆oc g j) (l : 4≤#A) : A≠B := by
      rintro rfl; have := card_le_card (subset_inter h k); /-> k : A ⊆ oc g j;  this : #A ≤ #(oc g i ∩ oc g j)  ⊢ False -/ omega
    have C := a.card
    --> C : #(oc g i) = 6  ⊢ (long)
    have P (A : Finset ℕ) (p) : #A-1≤#(A.erase p) := pred_card_le_card_erase
    have n0 := n _ _ subset_rfl subset_rfl (by omega)
    --> n0 : oc g i ≠ oc g j  ⊢ (long)
    have n1 (p q) := n _ _ (erase_subset p _) (erase_subset q _) (by have := P (oc g i) p; /-> p q : ℕ;  this : #(oc g i) - 1 ≤ #((oc g i).erase p)  ⊢ 4 ≤ #((oc g i).erase p) -/ omega)
    --> n1 : ∀ (p q : ℕ), (oc g i).erase p ≠ (oc g j).erase q  ⊢ (long)
    have n2 (p q r s) := n _ _ ((erase_subset r _).trans (erase_subset p _)) ((erase_subset s _).trans (erase_subset q _)) (by have := P (oc g i) p; have := P ((oc g i).erase p) r; /-> p q r s : ℕ;  this✝ : #(oc g i) - 1 ≤ #((oc g i).erase p);  this : #((oc g i).erase p) - 1 ≤ #(((oc g i).erase p).erase r)  ⊢ 4 ≤ #(((oc g i).erase p).erase r) -/ omega)
    --> n2 : ∀ (p q r s : ℕ), ((oc g i).erase p).erase r ≠ ((oc g j).erase q).erase s  ⊢ (long)
    simp [u,n0,n1,n2]
  --> u : ¬uI g i j < 4  ⊢ (long)
  rw [if_neg u]; simp only [a.sum,b.sum,a.ph,b.ph]
  have ma := a.m; have mb := b.m
  --> ma : mk (oc g i) = um g i;  mb : mk (oc g j) = um g j  ⊢ (long)
  refine congrArg₂ _ (congrArg₂ _ ?_ ?_) (congrArg (·/2) ?_)
  --> ⊢ (if oc g i = oc g j then c * 1 else 0) = c * e0 g i j
  · simp [e0,mki,ma,mb]
  --> ⊢ (∑ x ∈ range 6, ∑ x_1 ∈ range 6, if (oc g i).erase (uo g i x) = (oc g j).erase (uo g j x_1) then (if uo g i x % 2 = uo g j x_1 % 2 then if z = 0 then uTo g (uo g i x / 2) (uo g j x_1 / 2) else uHo g (uo g i x / 2) (uo g j x_1 / 2) else 0) * (uf g i x * uf g j x_1) else 0) = e1 g z i j
  · refine sc fun p hp=>sc fun q hq=>if_congr ?_ rfl rfl
    --> p : ℕ;  hp : p < 6;  q : ℕ;  hq : q < 6
    --> ⊢ (oc g i).erase (uo g i p) = (oc g j).erase (uo g j q) ↔ um g i + ub g j q = um g j + ub g i p
    have := mke (ocm g i hp); have := mke (ocm g j hq)
    --> this✝ : mk ((oc g i).erase (uo g i p)) + 2 ^ uo g i p = mk (oc g i)
    --> this : mk ((oc g j).erase (uo g j q)) + 2 ^ uo g j q = mk (oc g j)
    rw [mki]; unfold ub; /-> ⊢ mk ((oc g i).erase (uo g i p)) = mk ((oc g j).erase (uo g j q)) ↔ um g i + 2 ^ uo g j q = um g j + 2 ^ uo g i p -/ omega
  · simp only [e2,mul_sum,mi]
    refine sc fun p hp=>sc fun q hq=>sc fun r hr=>sc fun s hs=>if_congr (and_congr_right fun x=>and_congr_right fun y=>?_) (by unfold eg; split <;> ring) rfl
    --> p : ℕ;  hp : p < 6;  q : ℕ;  hq : q < 6;  r : ℕ;  hr : r < 6;  s : ℕ;  hs : s < 6
    --> x : uo g i r ≠ uo g i p;  y : uo g j s ≠ uo g j q
    --> ⊢ ((oc g i).erase (uo g i p)).erase (uo g i r) = ((oc g j).erase (uo g j q)).erase (uo g j s) ↔ um g i + ub g j q + ub g j s = um g j + ub g i p + ub g i r
    have := mke (ocm g i hp); have := mke (ocm g j hq)
    --> this✝ : mk ((oc g i).erase (uo g i p)) + 2 ^ uo g i p = mk (oc g i)
    --> this : mk ((oc g j).erase (uo g j q)) + 2 ^ uo g j q = mk (oc g j)
    have := mke (mem_erase.2 ⟨x,ocm g i hr⟩); have := mke (mem_erase.2 ⟨y,ocm g j hs⟩)
    --> this✝ : mk (((oc g i).erase (uo g i p)).erase (uo g i r)) + 2 ^ uo g i r = mk ((oc g i).erase (uo g i p))
    --> this : mk (((oc g j).erase (uo g j q)).erase (uo g j s)) + 2 ^ uo g j s = mk ((oc g j).erase (uo g j q))
    rw [mki]; unfold ub; /-> ⊢ mk (((oc g i).erase (uo g i p)).erase (uo g i r)) = mk (((oc g j).erase (uo g j q)).erase (uo g j s)) ↔ um g i + 2 ^ uo g j q + 2 ^ uo g j s = um g j + 2 ^ uo g i p + 2 ^ uo g i r -/ omega
end
lemma trialU (B : Ba.Facts) (h : Up.Facts) (hn : un≤150) {g} (hg : g<ug) : ∃ ψ : Config 6 → ℝ,Trial ψ ∧ Pauli 3 ψ ∧ ∫ x,ψ x^2=eS g ∧ (⟨fun _=>1,fun _=>0,Pauli 3⟩:Particles 6).energy ψ=eT g ∧ (molecule 6 3 (nu (ut g))).energy ψ=eH g := by
  obtain ⟨-,pa,pg,G,-⟩ := h
  --> pa : ∀ g < ug, ∀ i < un, 0 < ua g i;  pg : ∀ g < ug, ∀ i < 31, 0 < uG g i i
  --> G : ∀ g < ug, ∀ i < uK, ∀ k < 6, uo g i k < 62 ∧ uo g i k % 2 = k % 2 ∧ ∀ l < 6, k = l ∨ uo g i k ≠ uo g i l
  replace pa := pa g hg
  --> pa : ∀ i < un, 0 < ua g i
  replace G : ∀ i<uK,Good g i := G g hg
  have T : ∀ i<un,Trial (ubs g i) := fun i hi=>gT (pa i hi) _
  have O : Orbitals 31 (uor g) := orbitals_of_gramSchmidt T (uS g) (uC g) (uG g) (fun p hp q hq=>gi2 (add_pos (pa p hp) (pa q hq)) _ _)
    (fun j _ i _=>by rw [uG]; rfl) (fun i p=>by rw [uU]) (pg g hg)
  have S : CI.SpinOrbitals 62 (·%2) fun p=>uor g (p/2) := CI.SpinOrbitals.interleave (φ:=fun _=>uor g) fun _ _=>O
  let v := ∑ i∈range uK,uc g i • basis (oc g i)
  have hv : v∈sector 62 (·%2) 3 3 := Submodule.sum_smul_mem _ _ fun i hi=>(G i (mem_range.1 hi)).sec
  have K (i) (hi : i<un) (j) (hj : j<un) : form₁ (fun _=>0) (ubs g i) (ubs g j)=uT g i j := gk (pa i hi) (pa j hj) _ _
  --> K : ∀ i < un, ∀ j < un, form₁ (fun x => 0) (ubs g i) (ubs g j) = uT g i j
  refine ⟨wave 6 3 62 (·%2) (fun p=>uor g (p/2)) v,trial_wave S,pauli_wave,?_,?_,?_⟩
  --> ⊢ ∫ (x : Config 6), wave 6 3 62 (fun x => x % 2) (fun p => uor g (p / 2)) v x ^ 2 = eS g
  · simp only [sq]; rw [element_wave elements_overlap S rfl hv hv,element_sum]
    --> ⊢ ∑ i ∈ range uK, ∑ j ∈ range uK, uc g i * element 62 (fun x => x % 2) 1 (fun p q => 0 (uor g (p / 2)) (uor g (q / 2))) (fun p q r s => 0 (uor g (p / 2) * uor g (q / 2)) (uor g (r / 2) * uor g (s / 2))) (basis (oc g i)) (basis (oc g j)) * uc g j = eS g
    refine sc fun i hi=>sc fun j hj=>?_
    --> i : ℕ;  hi : i < uK;  j : ℕ;  hj : j < uK  ⊢ … = uc g i * e0 g i j * uc g j
    simp [CI.element,dbb (G i hi).sub,e0,mki,(G i hi).m,(G j hj).m]
  --> ⊢ … (wave 6 3 62 (fun x => x % 2) (fun p => uor g (p / 2)) v) = eT g
  · have E := elements_form (S:=(⟨fun _=>1,fun _=>0,Pauli 3⟩:Particles 6)) (c:=0) (v:=fun _=>0) (w:=fun _ _=>0) (fun _=>rfl) {eq:=by simp,symm:=by simp}
    --> E : Elements (form { mass := fun x => 1, potential := fun x => 0, Allowed := Pauli 3 }) 0 (form₁ fun x => 0) fun ρ σ => ∫ (y : Space) (z : Space), ρ y * σ z * 0
    rw [←form_self,element_wave E S rfl hv hv,element_sum]
    --> ⊢ ∑ i ∈ range uK, ∑ j ∈ range uK, uc g i * element 62 (fun x => x % 2) 0 (fun p q => form₁ (fun x => 0) (uor g (p / 2)) (uor g (q / 2))) (fun p q r s => ∫ (y : Space) (z : Space), (uor g (p / 2) * uor g (q / 2)) y * (uor g (r / 2) * uor g (s / 2)) z * 0) (basis (oc g i)) (basis (oc g j)) * uc g j = eT g
    refine sc fun i hi=>sc fun j hj=>?_
    --> i : ℕ;  hi : i < uK;  j : ℕ;  hj : j < uK
    --> ⊢ … = (uc g i * if uI g i j < 4 then 0 else e1 g 0 i j) * uc g j
    have := elem (G i hi) (G j hj) 0 0 0
    --> this : element 62 (fun x => x % 2) 0 (fun p q => if 0 = 0 then uTo g (p / 2) (q / 2) else uHo g (p / 2) (q / 2)) (fun p q r s => 0 * u4 g (ix (r / 2) (s / 2)) (ix (p / 2) (q / 2))) (basis (oc g i)) (basis (oc g j)) = if uI g i j < 4 then 0 else 0 * e0 g i j + e1 g 0 i j + 0 * e2 g i j / 2
    have e (p q) : form₁ (fun _=>0) (uor g p) (uor g q)=uTo g p q := (E.one_combine T p q).trans (sc fun i hi=>sc fun j hj=>by rw [K i hi j hj])
    --> e : ∀ (p q : ℕ), form₁ (fun x => 0) (uor g p) (uor g q) = uTo g p q
    simp only [zero_mul,zero_add,zero_div,add_zero,if_true] at this
    --> this : element 62 (fun x => x % 2) 0 (fun p q => uTo g (p / 2) (q / 2)) (fun p q r s => 0) (basis (oc g i)) (basis (oc g j)) = if uI g i j < 4 then 0 else e1 g 0 i j
    simp only [e,mul_zero,integral_zero,this]
  --> ⊢ (molecule 6 3 (nu (ut g))).energy (wave 6 3 62 (fun x => x % 2) (fun p => uor g (p / 2)) v) = eH g
  · have E : Elements _ _ (form₁ (nv (ut g))) _ := elements_molecule 6 3 (nu (ut g))
    --> E : Elements (form (molecule 6 3 (nu (ut g)))) (nuclearRepulsion (nu (ut g))) (form₁ (nv (ut g))) fun ρ σ => ∫ (y : Space) (z : Space), ρ y * σ z / ‖y - z‖
    rw [←form_self,element_wave E S rfl hv hv,element_sum]
    --> ⊢ ∑ i ∈ range uK, ∑ j ∈ range uK, uc g i * element 62 (fun x => x % 2) (nuclearRepulsion (nu (ut g))) (fun p q => form₁ (nv (ut g)) (uor g (p / 2)) (uor g (q / 2))) (fun p q r s => ∫ (y : Space) (z : Space), (uor g (p / 2) * uor g (q / 2)) y * (uor g (r / 2) * uor g (s / 2)) z / ‖y - z‖) (basis (oc g i)) (basis (oc g j)) * uc g j = eH g
    refine sc fun i hi=>sc fun j hj=>?_
    --> i : ℕ;  hi : i < uK;  j : ℕ;  hj : j < uK
    --> ⊢ … = (uc g i * if uI g i j < 4 then 0 else uR g * e0 g i j + e1 g 1 i j + e2 g i j / 2) * uc g j
    have := elem (G i hi) (G j hj) (uR g) 1 1
    --> this : element 62 (fun x => x % 2) (uR g) (fun p q => if 1 = 0 then uTo g (p / 2) (q / 2) else uHo g (p / 2) (q / 2)) (fun p q r s => 1 * u4 g (ix (r / 2) (s / 2)) (ix (p / 2) (q / 2))) (basis (oc g i)) (basis (oc g j)) = if uI g i j < 4 then 0 else uR g * e0 g i j + e1 g 1 i j + 1 * e2 g i j / 2
    have e (p q) : form₁ (nv (ut g)) (uor g p) (uor g q)=uHo g p q := (E.one_combine T p q).trans (sc fun i hi=>sc fun j hj=>by
      --> hi✝ : i✝ < uK;  hj✝ : j✝ < uK
      --> this : element 62 (fun x => x % 2) (uR g) … … (basis (oc g i✝)) (basis (oc g j✝)) = if uI g i✝ j✝ < 4 then 0 else uR g * e0 g i✝ j✝ + e1 g 1 i✝ j✝ + 1 * e2 g i✝ j✝ / 2
      --> p q : ℕ;  hi : i < un;  hj : j < un
      --> ⊢ uU g p i * form₁ (nv (ut g)) (ubs g i) (ubs g j) * uU g q j = uU g p i * (uT g i j - uV g i j) * uU g q j
      rw [fsplit (nvW _) (T i hi) (T j hj),K i hi j hj]; unfold ubs; rw [gv (pa i hi) (pa j hj)]; /-> ⊢ uU g p i * (uT g i j + -∑ c ∈ range 3, nZ c * (kk (ua g i) (ua g j) (ux g i) (ux g j) * (2 * π / (ua g i + ua g j) * boys 0 ((ua g i + ua g j) * ds (ce (ua g i) (ua g j) (ux g i) (ux g j)) fun k => ut g * nX c k)))) * uU g q j = … -/ rfl)
    have r : nuclearRepulsion (nu (ut g))=uR g := nuclearRepulsion_nucleiOf
    simp only [one_mul,one_ne_zero,if_false] at this
    --> this : element 62 (fun x => x % 2) (uR g) (fun p q => uHo g (p / 2) (q / 2)) (fun p q r s => …) (basis (oc g i)) (basis (oc g j)) = if uI g i j < 4 then 0 else uR g * e0 g i j + e1 g 1 i j + e2 g i j / 2
    rw [←this]; simp only [e,r]
    --> ⊢ uc g i * element 62 (fun x => x % 2) (uR g) (fun p q => uHo g (p / 2) (q / 2)) … (basis (oc g i)) (basis (oc g j)) * uc g j = uc g i * element 62 (fun x => x % 2) (uR g) (fun p q => uHo g (p / 2) (q / 2)) (fun p q r s => u4 g (ix (r / 2) (s / 2)) (ix (p / 2) (q / 2))) (basis (oc g i)) (basis (oc g j)) * uc g j
    refine congrArg (fun x=>_*x*_) (congrArg (fun x:ℝ=>_+x/2) (sc fun p hp=>sc fun q hq=>sc fun r hr=>sc fun s hs=>congrArg (·*_) (if_congr Iff.rfl ?_ rfl)))
    --> p : ℕ;  hp : p < 62;  q : ℕ;  hq : q < 62;  r : ℕ;  hr : r < 62;  s : ℕ;  hs : s < 62
    --> ⊢ ∫ (y : Space) (z : Space), (uor g (p / 2) * uor g (q / 2)) y * (uor g (r / 2) * uor g (s / 2)) z / ‖y - z‖ = u4 g (ix (r / 2) (s / 2)) (ix (p / 2) (q / 2))
    refine (E.two_combine T _ _ _ _).trans (Eq.trans ?_ (trans B hn (uU g) rep (ua g) (ux g) (fun p q d=>by simp only [rep,add_comm,mul_comm]) (uE g) (fun _ _=>rfl) (a:=p/2) (b:=q/2) (c:=r/2) (d:=s/2) (by omega) (by omega) (by omega) (by omega)).symm)
    --> ⊢ ∑ p_1 ∈ range un, ∑ q_1 ∈ range un, ∑ r_1 ∈ range un, ∑ s_1 ∈ range un, (uU g (p / 2) p_1 * uU g (q / 2) q_1 * ∫ (y : Space) (z : Space), (ubs g p_1 * ubs g q_1) y * (ubs g r_1 * ubs g s_1) z / ‖y - z‖) * (uU g (r / 2) r_1 * uU g (s / 2) s_1) = ∑ i ∈ range un, ∑ j ∈ range un, ∑ k ∈ range un, ∑ l ∈ range un, uU g (p / 2) i * uU g (q / 2) j * er rep (ua g) (ux g) i j k l * (uU g (r / 2) k * uU g (s / 2) l)
    refine sc fun i hi=>sc fun j hj=>sc fun k hk=>sc fun l hl=>congrArg₂ _ (congrArg _ ?_) rfl
    --> hi✝ : i✝ < uK;  hj✝ : j✝ < uK
    --> this : element 62 (fun x => x % 2) (uR g) (fun p q => uHo g (p / 2) (q / 2)) … (basis (oc g i✝)) (basis (oc g j✝)) = if uI g i✝ j✝ < 4 then 0 else uR g * e0 g i✝ j✝ + e1 g 1 i✝ j✝ + e2 g i✝ j✝ / 2
    --> hi : i < un;  hj : j < un;  k : ℕ;  hk : k < un;  l : ℕ;  hl : l < un
    --> ⊢ ∫ (y : Space) (z : Space), (ubs g i * ubs g j) y * (ubs g k * ubs g l) z / ‖y - z‖ = er rep (ua g) (ux g) i j k l
    have p := add_pos (pa i hi) (pa j hj); have q := add_pos (pa k hk) (pa l hl)
    --> hp : p✝ < 62;  hq : q✝ < 62;  p : 0 < ua g i + ua g j;  q : 0 < ua g k + ua g l
    simp only [Pi.mul_apply,ubs,gm p,gm q,er,←gr2 p q,←integral_const_mul]
    exact ic fun _=>ic fun _=>by ring
lemma pots {s : ℝ} (hs : 0<s) (t) (x : Config 6) : (molecule 6 3 (nu t)).potential x=s*(molecule 6 3 (nu (s*t))).potential fun i=>s • x i := by
  have e (a b c : ℝ) : (!₂[s*a,s*b,s*c]:Space)=s • !₂[a,b,c] := by ext k; /-> k : Fin 3  ⊢ !₂[s * a, s * b, s * c].ofLp k = (s • !₂[a, b, c]).ofLp k -/ fin_cases k <;> simp
  have d (a b : ℝ) : s*(a/(s*b))=a/b := by rw [←mul_div_assoc,mul_div_mul_left _ _ hs.ne']
  simp only [molecule,coulomb,nu,sum_nucleiOf,nuclearRepulsion_nucleiOf,mul_assoc,e,←smul_sub,norm_smul,norm_of_nonneg hs.le,←mul_sub s,mul_pow s,←mul_sum,sqrt_mul (sq_nonneg s),sqrt_sq hs.le]
  simp only [mul_add,mul_sum,mul_sub,d]
lemma scal {ψ : Config 6 → ℝ} (T : Trial ψ) (P : Pauli 3 ψ) {s t K E : ℝ} (hs : 0<s) (hK : (⟨fun _=>1,fun _=>0,Pauli 3⟩:Particles 6).energy ψ=K)
    (h : s^2*K+s*((molecule 6 3 (nu (s*t))).energy ψ-K)<E*∫ x,ψ x^2) : curve t<E := by
  have T' : Trial fun x:Config 6=>ψ fun i=>s • x i := T.comp (Proper.id.smul hs.ne')
  have S := similarity (N:=6) (LinearIsometryEquiv.refl ℝ Space) 0 hs
  simp only [LinearIsometryEquiv.coe_refl,id,add_zero] at S
  --> S : ∀ (ψ : Config 6 → ℝ), (∫ (x : Config 6), ψ fun i => s • x i) = (∫ (x : Config 6), ψ x) / s ^ (6 * 3) ∧ (Test ψ → Test fun x => ψ fun i => s • x i) ∧ ∀ (j : Fin 6) (x : Config 6), gradSqOf j (fun x => ψ fun i => s • x i) x = s ^ 2 * gradSqOf j ψ fun i => s • x i
  rw [curve,dil]
  --> ⊢ (molecule 6 3 (nu t)).groundEnergy < E
  refine (regular_molecule ..).groundEnergy_lt ((smoothable_pauli 3).admits T' fun i j a b x=>P i j a b fun i=>s • x i) ?_
  --> ⊢ ((molecule 6 3 (nu t)).energy fun x => ψ fun i => s • x i) < E * ∫ (x : Config 6), (ψ fun i => s • x i) ^ 2
  rw [energy_eq (regular_molecule ..).weight T] at h
  --> h : s ^ 2 * K + s * ((∑ i, (∫ (x : Config 6), gradSqOf i ψ x) / (2 * (molecule 6 3 (nu (s * t))).mass i) + ∫ (x : Fin 6 → Space), (molecule 6 3 (nu (s * t))).potential x * ψ x ^ 2) - K) < E * ∫ (x : Config 6), ψ x ^ 2
  rw [energy_eq (by dsimp only; fun_prop) T] at hK
  --> hK : ∑ i, (∫ (x : Config 6), gradSqOf i ψ x) / (2 * ….mass i) + ∫ (x : Fin 6 → Space), { mass := fun x => 1, potential := fun x => 0, Allowed := Pauli 3 }.potential x * ψ x ^ 2 = K
  rw [energy_eq (regular_molecule ..).weight T']
  --> ⊢ ∑ i, (∫ (x : Config 6), gradSqOf i (fun x => ψ fun i => s • x i) x) / (2 * (molecule 6 3 (nu t)).mass i) + ∫ (x : Fin 6 → Space), (molecule 6 3 (nu t)).potential x * (ψ fun i => s • x i) ^ 2 < …
  simp only [(S ψ).2.2,pots hs t,mul_assoc,integral_const_mul,fun i=>(S (gradSqOf i ψ)).1]
  --> ⊢ ∑ x, s ^ 2 * ((∫ (x_1 : Config 6), gradSqOf x ψ x_1) / s ^ (6 * 3)) / (2 * (molecule 6 3 (nu t)).mass x) + s * ∫ (a : Fin 6 → Space), ((molecule 6 3 (nu (s * t))).potential fun i => s • a i) * (ψ fun i => s • a i) ^ 2 < …
  rw [(S fun x=>ψ x^2).1,(S fun x=>(molecule 6 3 (nu (s*t))).potential x*ψ x^2).1]
  --> ⊢ … + s * ((∫ (x : Config 6), … x * ψ x ^ 2) / s ^ (6 * 3)) < E * ((∫ (x : Config 6), ψ x ^ 2) / s ^ (6 * 3))
  have m (n i) : (molecule 6 3 n).mass i=1 := rfl
  subst hK
  have := div_lt_div_of_pos_right h (pow_pos hs (6*3))
  simp only [m,Fin.sum_univ_six,zero_mul,integral_zero] at this ⊢
  linear_combination this
lemma upper (B : Ba.Facts) (h : Up.Facts) (hn : un≤150) {t} (ht : t∈Set.Icc (0.83:ℝ) 1.2) : curve t<uB := by
  obtain ⟨g,hg,l,u⟩ := exists_mesh_cell ue h.1.1 ⟨h.1.2.1.trans ht.1,ht.2.trans h.1.2.2⟩
  --> g : ℕ;  hg : g < ug;  l : ue g ≤ t;  u : t ≤ ue (g + 1)
  obtain ⟨ψ,T,P,S,K,H⟩ := trialU B h hn hg
  --> ψ : Config 6 → ℝ;  T : Trial ψ;  P : Pauli 3 ψ;  S : ∫ (x : Config 6), ψ x ^ 2 = eS g
  --> K : { mass := fun x => 1, potential := fun x => 0, Allowed := Pauli 3 }.energy ψ = eT g
  --> H : (molecule 6 3 (nu (ut g))).energy ψ = eH g
  obtain ⟨a,b,c,d,e⟩ := h.2.2.2.2.1 g hg
  --> a : 0 < ut g;  b : 0 < ue g;  c : 0 ≤ eA g 1;  d : eF g (ut g / ue g) < uB * eA g 0
  --> e : eF g (ut g / ue (g + 1)) < uB * eA g 0
  have t0 := b.trans_le l
  --> t0 : 0 < t
  apply scal T P (div_pos a t0) K
  --> ⊢ (ut g / t) ^ 2 * eT g + ut g / t * ((molecule 6 3 (nu (ut g / t * t))).energy ψ - eT g) < uB * ∫ (x : Config 6), ψ x ^ 2
  rw [div_mul_cancel₀ _ t0.ne',H,S]
  --> ⊢ (ut g / t) ^ 2 * eT g + ut g / t * (eH g - eT g) < uB * eS g
  simp [eF,eA] at c d e
  --> c : 0 ≤ eT g;  d : (ut g / ue g) ^ 2 * eT g + ut g / ue g * (eH g - eT g) < uB * eS g
  --> e : (ut g / ue (g + 1)) ^ 2 * eT g + ut g / ue (g + 1) * (eH g - eT g) < uB * eS g
  have x := div_le_div_of_nonneg_left a.le b l
  --> x : ut g / t ≤ ut g / ue g
  have y := div_le_div_of_nonneg_left a.le t0 u
  --> y : ut g / ue (g + 1) ≤ ut g / t
  generalize ut g/t=s at *
  --> s : ℝ;  x : s ≤ ut g / ue g;  y : ut g / ue (g + 1) ≤ s
  --> ⊢ s ^ 2 * eT g + s * (eH g - eT g) < uB * eS g
  generalize ut g/ue g=p at *
  --> p : ℝ;  d : p ^ 2 * eT g + p * (eH g - eT g) < uB * eS g;  x : s ≤ p
  generalize ut g/ue (g+1)=q at *
  --> q : ℝ;  e : q ^ 2 * eT g + q * (eH g - eT g) < uB * eS g;  y : q ≤ s
  rcases le_total 0 (2*s*eT g+eH g-eT g) with z|z
  --> z : 0 ≤ 2 * s * eT g + eH g - eT g
  · nlinarith [mul_nonneg z (sub_nonneg.2 x),mul_nonneg c (sq_nonneg (p-s))]
  --> z : 2 * s * eT g + eH g - eT g ≤ 0
  · nlinarith [mul_nonneg (neg_nonneg.2 z) (sub_nonneg.2 y),mul_nonneg c (sq_nonneg (q-s))]
end W
end
end

-- Module Ob
def Ob.Facts : Prop :=
  (((0 : ℕ) < (Numerics.«oN»)) ∧ (((0 : ℝ) < (Numerics.«kap»)) ∧ (((0 : ℕ) < (Numerics.«gn»)) ∧ (((Numerics.«gr» (0 : ℕ)) = (0 : ℝ)) ∧ ((Numerics.«gr» (Numerics.«gn»)) = (0 : ℝ)))))) ∧
  (∀ «i» : ℕ, «i» < (Numerics.«oN») → ((0 : ℝ) < (Numerics.«oa» «i»))) ∧
  (∀ «s» : ℕ, «s» … (the rest restates the numerics in Lean)
section

end

-- Module Tw
def Tw.Facts : Prop :=
  (((0 : ℕ) < (Numerics.«cN»)) ∧ (((Numerics.«cg» (0 : ℕ)) = (0 : ℝ)) ∧ (((Numerics.«cg» (Numerics.«cN»)) = (100 : ℝ)) ∧ (((0 : ℝ) ≤ (Numerics.«kc»)) ∧ (((0 : ℝ) < (Numerics.«ka»)) ∧ (((Numerics.«kc») ≤ ((50 : ℝ) * (Numerics.«ka»))) ∧ (((0 : ℝ) ≤ (Numerics.«ad» (0 : ℕ))) ∧ … (the rest restates the numerics in Lean)
section

end

-- Module O2
section
noncomputable section
set_option autoImplicit false
namespace W
open QM Numerics Finset Real
def bf (i : ℕ) := gs (oa i) (ox i)
def Vf (s : ℕ) (x : Space) := ∑ t∈range (Vn s),Vc s t*gs (Va s t) (Vx s t) x
lemma gTe {a} (h : 0≤a) (A) : Tempered (gs a A) := Tempered.exp (by fun_prop) 0 fun x=>by nlinarith [sq_nonneg ‖x-pt A‖]
lemma V4 (x) : Vf 4 x=1 := by simp [Vf,Vn,Vc,Va,gs]
def lc {X} (n : ℕ) (c : ℕ → ℝ) (f : ℕ → X → ℝ) := ∑ i∈range n,c i • f i
lemma lca {X} (n c f) (x:X) : lc n c f x=∑ i∈range n,c i*f i x := by simp [lc]
lemma lcT {n} {f : ℕ → Space → ℝ} (h : ∀ i<n,Trial (f i)) (c) : Trial (lc n c f) := isSubspace_trial.sum (fun i hi=>h i (mem_range.1 hi)) c
lemma fr {Q} (q : IsForm Trial Q) {n} {f : ℕ → Space → ℝ} (h : ∀ i<n,Trial (f i)) (c) {g} (hg : Trial g) : Q g (lc n c f)=∑ i∈range n,c i*Q g (f i) := (q.linear g hg).map_sum q.1 (fun i hi=>h i (mem_range.1 hi)) c
lemma fl {Q} (q : IsForm Trial Q) {n} {f : ℕ → Space → ℝ} (h : ∀ i<n,Trial (f i)) (c) {g} (hg : Trial g) : Q (lc n c f) g=∑ i∈range n,c i*Q (f i) g := by
  rw [q.symm _ _ (lcT h c) hg,fr q h c hg]; /-> ⊢ ∑ i ∈ range n, c i * Q g (f i) = ∑ i ∈ range n, c i * Q (f i) g -/ exact sc fun i hi=>by rw [q.symm _ _ hg (h i hi)]
def ip (f g : Space → ℝ) := ∫ x,f x*g x
lemma ipF : IsForm Trial ip := …  -- left out, as it's much like another proof
def Bs (s : ℕ) (f g : Space → ℝ) := if s<5 then ∫ x,Vf s x*(f x*g x) else form₁ (fun _=>0) f g
def Qf (a : ℕ) (f g : Space → ℝ) := ∑ s∈range 6,oO a s*Bs s f g
def ph (s i : ℕ) (x : Space) := (if s<5 then Vf s x else tf (oa i) (ox i) x)*bf i x
lemma vole {p} (h : 0<p) : vol p=√π^3/(p*√p) := by rw [vol,sqrt_div pi_pos.le,div_pow,pow_succ (√p),sq_sqrt h.le]
lemma gi3 {p a b : ℝ} (h : 0<p) (ha : 0≤a) (hb : 0≤b) (P A B) : ∫ x,gs b B x*(gs a A x*gs p P x)=√π^3*tri (p+(a+b)) (-(a*b*ds A B)-p*a*ds P A-p*b*ds P B) := by
  have u : 0<p+a := by linarith
  have v : 0<p+a+b := by linarith
  simp only [mul_comm (gs b B _),mul_comm (gs a A _),gm u]
  --> ⊢ ∫ (x : Space), kk p a P A * gs (p + a) (ce p a P A) x * gs b B x = …
  simp only [mul_assoc (kk _ _ _ _),integral_const_mul,gi2 v]
  --> ⊢ kk p a P A * (kk (p + a) b (ce p a P A) B * vol (p + a + b)) = …
  have : kk p a P A*kk (p+a) b (ce p a P A) B=exp ((-(a*b*ds A B)-p*a*ds P A-p*b*ds P B)/(p+a+b)) := by
    simp only [kk,←exp_add]; congr 1; simp only [ds,ce,sum_range_succ,sum_range_zero]; field_simp; ring
  rw [←mul_assoc,this,vole v,tri,←add_assoc]; /-> ⊢ rexp (… / (p + a + b)) * (√π ^ 3 / ((p + a + b) * √(p + a + b))) = √π ^ 3 * (rexp ((-(a * b * ds A B) - p * a * ds P A - p * b * ds P B) / (p + a + b)) / ((p + a + b) * √(p + a + b))) -/ ring
lemma tris (n) (c : ℕ → ℝ) (F : ℕ → ℕ → ℝ) (h : ∀ t u,F t u=F u t) : ∑ t∈range n,c t*(2*∑ u∈range t,c u*F t u+c t*F t t)=∑ t∈range n,c t*∑ u∈range n,c u*F t u := by
  induction n with
  | zero => simp
  | succ n ih =>
    rw [sum_range_succ,ih]; simp only [sum_range_succ,mul_add,sum_add_distrib]
    have : ∑ t∈range n,c t*(c n*F t n)=c n*∑ t∈range n,c t*F n t := by rw [mul_sum]; exact sc fun _ _=>by rw [h]; ring
    rw [this]; ring
def uF (i : ℕ) := lc oN (ou i) bf
section
variable (h : Ob.Facts)
include h
lemma bT : ∀ i<oN,Trial (bf i) := fun i hi=>gT (h.2.1 i hi) _
lemma VT {s} (hs : s<5) : Tempered (Vf s) := by
  have : ∀ t∈range (Vn s),Tempered fun x=>Vc s t*gs (Va s t) (Vx s t) x := fun t ht=>by
    --> t : ℕ;  ht : t ∈ range (Vn s)  ⊢ Tempered fun x => Vc s t * gs (Va s t) (Vx s t) x
    have := gTe (h.2.2.1 s hs t (mem_range.1 ht)) (Vx s t); /-> this : Tempered (gs (Va s t) (Vx s t)) -/ fun_prop
  unfold Vf; /-> ⊢ Tempered fun x => ∑ t ∈ range (Vn s), Vc s t * gs (Va s t) (Vx s t) x -/ first | exact Tempered.sum this | exact Tempered.sum _ this
lemma Vi {s} (hs : s<5) {f} (hf : Trial f) : ∫ x,Vf s x*f x=∑ t∈range (Vn s),Vc s t*∫ x,gs (Va s t) (Vx s t) x*f x := by
  simp only [Vf,sum_mul,mul_assoc,←integral_const_mul]
  --> ⊢ ∫ (x : Space), ∑ x_1 ∈ range (Vn s), Vc s x_1 * (gs (Va s x_1) (Vx s x_1) x * f x) = ∑ x ∈ range (Vn s), ∫ (a : Space), Vc s x * (gs (Va s x) (Vx s x) a * f a)
  exact integral_finsetSum _ fun t ht=>by have := gTe (h.2.2.1 s hs t (mem_range.1 ht)) (Vx s t); /-> t : ℕ;  ht : t ∈ range (Vn s);  this : Tempered (gs (Va s t) (Vx s t))  ⊢ Integrable (fun x => Vc s t * (gs (Va s t) (Vx s t) x * f x)) volume -/ fun_prop
lemma phT (s) {i} (hi : i<oN) : Trial (ph s i) := by
  have := bT h i hi
  --> this : Trial (bf i)
  unfold ph; by_cases hs : s<5 <;> simp only [hs,if_true,if_false,tf]
  --> hs : s < 5  ⊢ Trial fun x => Vf s x * bf i x
  · have := VT h hs; /-> this : Tempered (Vf s) -/ fun_prop
  --> hs : ¬s < 5  ⊢ Trial fun x => oa i * (3 - 2 * oa i * ‖x - pt (ox i)‖ ^ 2) * bf i x
  · fun_prop
lemma VVe {i j s z} (hi : i<oN) (hj : j≤ i) (hs : s<5) (hz : z≤ s) : VV i j s z=∫ x,Vf s x*Vf z x*(bf i x*bf j x) := by
  have p := add_pos (h.2.1 i hi) (h.2.1 j (by omega))
  --> p : 0 < oa i + oa j
  have z5 : z<5 := by omega
  let F (t u) := tri (oa i+oa j+(Va s t+Va z u)) (-(Va s t*Va z u*ds (Vx s t) (Vx z u))-(oa i+oa j)*Va s t*ds (oP i j) (Vx s t)-(oa i+oa j)*Va z u*ds (oP i j) (Vx z u))
  have e : VV i j s z=ok i j*√π^3*∑ t∈range (Vn s),Vc s t*∑ u∈range (Vn z),Vc z u*F t u := by
    simp only [VV,hj,hz,and_self,if_true]; split
    --> h✝ : s = z
    --> ⊢ ok i j * √π ^ 3 * ∑ x ∈ range (Vn s), Vc s x * (2 * ∑ x_1 ∈ range x, Vc z x_1 * tri (oa i + oa j + Wa s z x x_1) (Wd s z x x_1 - (oa i + oa j) * Va s x * oD i j s x - (oa i + oa j) * Va z x_1 * oD i j z x_1) + Vc z x * tri (oa i + oa j + Wa s z x x) (Wd s z x x - (oa i + oa j) * Va s x * oD i j s x - (oa i + oa j) * Va z x * oD i j z x)) = …
    · subst z; /-> hz : s ≤ s;  z5 : s < 5  ⊢ (long) -/ exact congrArg _ (tris _ _ F fun t u=>by simp only [F]; rw [dsc (Vx s t)]; /-> t u : ℕ  ⊢ tri (oa i + oa j + (Va s t + Va s u)) (-(Va s t * Va s u * ds (Vx s u) (Vx s t)) - (oa i + oa j) * Va s t * ds (oP i j) (Vx s t) - (oa i + oa j) * Va s u * ds (oP i j) (Vx s u)) = tri (oa i + oa j + (Va s u + Va s t)) (-(Va s u * Va s t * ds (Vx s u) (Vx s t)) - (oa i + oa j) * Va s u * ds (oP i j) (Vx s u) - (oa i + oa j) * Va s t * ds (oP i j) (Vx s t)) -/ congr 1 <;> ring)
    --> h✝ : ¬s = z
    --> ⊢ ok i j * √π ^ 3 * ∑ x ∈ range (Vn s), Vc s x * ∑ x_1 ∈ range (Vn z), Vc z x_1 * tri (oa i + oa j + Wa s z x x_1) (Wd s z x x_1 - (oa i + oa j) * Va s x * oD i j s x - (oa i + oa j) * Va z x_1 * oD i j z x_1) = …
    · rfl
  have T := gT p (oP i j); have := VT h z5
  --> T : Trial (gs (oa i + oa j) (oP i j));  this : Tempered (Vf z)
  have m (x) : bf i x*bf j x=ok i j*gs (oa i+oa j) (oP i j) x := gm p ..
  trans ok i j*∫ x,Vf s x*(Vf z x*gs (oa i+oa j) (oP i j) x)
  swap; rw [←integral_const_mul]; /-> ⊢ ∫ (a : Space), ok i j * (Vf s a * (Vf z a * gs (oa i + oa j) (oP i j) a)) = … -/ exact ic fun x=>by rw [m]; /-> x : Space  ⊢ ok i j * (Vf s x * (Vf z x * gs (oa i + oa j) (oP i j) x)) = Vf s x * Vf z x * (ok i j * gs (oa i + oa j) (oP i j) x) -/ ring
  --> ⊢ VV i j s z = ok i j * ∫ (x : Space), Vf s x * (Vf z x * gs (oa i + oa j) (oP i j) x)
  rw [e,Vi h hs (by fun_prop),mul_assoc,mul_sum]; refine congrArg _ (sc fun t ht=>?_)
  --> t : ℕ;  ht : t < Vn s
  --> ⊢ √π ^ 3 * (Vc s t * ∑ u ∈ range (Vn z), Vc z u * F t u) = Vc s t * ∫ (x : Space), gs (Va s t) (Vx s t) x * …
  have a := h.2.2.1 s hs t ht; have := gTe a (Vx s t)
  --> a : 0 ≤ Va s t;  this : Tempered (gs (Va s t) (Vx s t))
  simp only [mul_left_comm _ (Vf z _)]
  --> ⊢ … = Vc s t * ∫ (x : Space), Vf z x * (gs (Va s t) (Vx s t) x * gs (oa i + oa j) (oP i j) x)
  rw [Vi h z5 (by fun_prop),mul_left_comm,mul_sum]; refine congrArg _ (sc fun u hu=>?_)
  --> u : ℕ;  hu : u < Vn z
  --> ⊢ √π ^ 3 * (Vc z u * F t u) = Vc z u * ∫ (x : Space), gs (Va z u) (Vx z u) x * …
  rw [gi3 p a (h.2.2.1 z z5 u hu),mul_left_comm]
lemma TVe {i j s} (hi : i<oN) (hj : j<oN) (hs : s<5) : TV i j s=∫ x,Vf s x*(tf (oa i) (ox i) x*(bf i x*bf j x)) := by
  have p := add_pos (h.2.1 i hi) (h.2.1 j hj)
  --> p : 0 < oa i + oa j
  have := bT h i hi; have := bT h j hj
  --> this✝ : Trial (bf i);  this : Trial (bf j)
  rw [Vi h hs (by unfold tf; fun_prop)]; simp only [TV]; rw [mul_sum]; refine sc fun t ht=>?_
  --> t : ℕ;  ht : t < Vn s
  --> ⊢ ok i j * (Vc s t * (rexp (-((oa i + oa j) * Va s t / (oa i + oa j + Va s t)) * oD i j s t) * (vol (oa i + oa j + Va s t) * (oa i * (3 - 2 * oa i * (3 / 2 / (oa i + oa j + Va s t) + ∑ k ∈ range 3, (((oa i + oa j) * oP i j k + Va s t * Vx s t k) / (oa i + oa j + Va s t) - ox i k) ^ 2)))))) = Vc s t * ∫ (x : Space), gs (Va s t) (Vx s t) x * …
  have q := add_pos_of_pos_of_nonneg p (h.2.2.1 s hs t ht)
  --> q : 0 < oa i + oa j + Va s t
  rw [mul_left_comm]; refine congrArg _ ?_
  --> ⊢ ok i j * … = …
  have m (x) : bf i x*bf j x=ok i j*gs (oa i+oa j) (oP i j) x := gm p ..
  have e (a b c d:ℝ) : a*(b*(c*d))=c*(b*(d*a)) := by ring
  conv_rhs => simp only [m]; enter [2,x]; rw [e,gm q,mul_left_comm (tf _ _ _)]
  --> ⊢ … = ∫ (x : Space), ok i j * (kk (oa i + oa j) (Va s t) (oP i j) (Vx s t) * (tf (oa i) (ox i) x * gs (oa i + oa j + Va s t) (ce (oa i + oa j) (Va s t) (oP i j) (Vx s t)) x))
  simp only [integral_const_mul,gt1 q]; /-> ⊢ … = ok i j * (… * (vol (oa i + oa j + Va s t) * (oa i * (3 - 2 * oa i * (3 / 2 / (oa i + oa j + Va s t) + ds … (ox i)))))) -/ rfl
lemma oGe (s z) {i j} (hi : i<oN) (hj : j<oN) : ip (ph s i) (ph z j)=oG s i z j := by
  unfold ip ph oG
  --> ⊢ ∫ (x : Space), (if s < 5 then Vf s x else tf (oa i) (ox i) x) * bf i x * ((if z < 5 then Vf z x else tf (oa j) (ox j) x) * bf j x) = if s < 5 then if z < 5 then VV (max i j) (min i j) (max s z) (min s z) else TV j i s else if z < 5 then TV i j z else TT i j
  by_cases hs : s<5 <;> by_cases hz : z<5 <;> simp only [hs,hz,if_true,if_false]
  --> hs : s < 5;  hz : z < 5
  --> ⊢ ∫ (x : Space), Vf s x * bf i x * (Vf z x * bf j x) = VV (max i j) (min i j) (max s z) (min s z)
  · rw [VVe h (by omega) (by omega) (by omega) (by omega)]; refine ic fun x=>?_
    --> x : Space
    --> ⊢ Vf s x * bf i x * (Vf z x * bf j x) = Vf (max s z) x * Vf (min s z) x * (bf (max i j) x * bf (min i j) x)
    rcases le_total i j with a|a <;> rcases le_total s z with b|b <;> simp only [max_eq_left,max_eq_right,min_eq_left,min_eq_right,a,b] <;> ring
  --> hs : s < 5;  hz : ¬z < 5  ⊢ ∫ (x : Space), Vf s x * bf i x * (tf (oa j) (ox j) x * bf j x) = TV j i s
  · rw [TVe h hj hi hs]; /-> ⊢ … = ∫ (x : Space), Vf s x * (tf (oa j) (ox j) x * (bf j x * bf i x)) -/ exact ic fun x=>by ring
  --> hs : ¬s < 5;  hz : z < 5  ⊢ ∫ (x : Space), tf (oa i) (ox i) x * bf i x * (Vf z x * bf j x) = TV i j z
  · rw [TVe h hi hj hz]; /-> ⊢ … = ∫ (x : Space), Vf z x * (tf (oa i) (ox i) x * (bf i x * bf j x)) -/ exact ic fun x=>by ring
  --> hs : ¬s < 5;  hz : ¬z < 5
  --> ⊢ ∫ (x : Space), tf (oa i) (ox i) x * bf i x * (tf (oa j) (ox j) x * bf j x) = TT i j
  · have p := add_pos (h.2.1 i hi) (h.2.1 j hj)
    --> p : 0 < oa i + oa j
    conv_lhs => enter [2,x]; rw [mul_mul_mul_comm,bf,bf,gm p,mul_left_comm]
    --> ⊢ ∫ (x : Space), kk (oa i) (oa j) (ox i) (ox j) * (tf (oa i) (ox i) x * tf (oa j) (ox j) x * gs (oa i + oa j) (ce (oa i) (oa j) (ox i) (ox j)) x) = TT i j
    rw [integral_const_mul,gt2 p]; /-> ⊢ kk (oa i) (oa j) (ox i) (ox j) * (vol (oa i + oa j) * ((oa i * oa j / (oa i + oa j)) ^ 2 * (15 - 20 * (oa i * oa j / (oa i + oa j)) * ds (ox i) (ox j) + 4 * (oa i * oa j / (oa i + oa j) * ds (ox i) (ox j)) ^ 2))) = TT i j -/ rfl
lemma QF (a) : IsForm Trial (Qf a) := IsForm.sum isSubspace_trial fun s _=>IsForm.mul (by
  --> ⊢ IsForm Trial (Bs s)
  unfold Bs; by_cases hs : s<5 <;> simp only [hs,if_true,if_false]
  --> hs : s < 5  ⊢ IsForm Trial fun f g => ∫ (x : Space), Vf s x * (f x * g x)
  · have := VT h hs; exact isForm_potential (by fun_prop)
  --> hs : ¬s < 5  ⊢ IsForm Trial fun f g => form₁ (fun x => 0) f g
  · exact (isL2Form_form₁ (by fun_prop)).1) _
lemma Bse (s) {i f} (hi : i<oN) (hf : Trial f) : Bs s (bf i) f=ip (ph s i) f := by
  unfold Bs ip ph; split
  --> h✝ : s < 5  ⊢ ∫ (x : Space), Vf s x * (bf i x * f x) = ∫ (x : Space), Vf s x * bf i x * f x
  · simp only [mul_assoc]
  --> h✝ : ¬s < 5  ⊢ form₁ (fun x => 0) (bf i) f = ∫ (x : Space), tf (oa i) (ox i) x * bf i x * f x
  · exact kin (h.2.1 i hi) _ hf
lemma uFT (i) : Trial (uF i) := lcT (bT h) _
lemma oFe (i j) : Qf (cl i) (uF i) (uF j)=oF i j := by
  refine (fr (QF h _) (bT h) _ (uFT h i)).trans (sc fun l hl=>congrArg _ ?_)
  --> l : ℕ;  hl : l < oN  ⊢ Qf (cl i) (uF i) (bf l) = oF1 i l
  refine (fl (QF h _) (bT h) _ (bT h l hl)).trans (sc fun k hk=>congrArg _ (sc fun s _=>congrArg _ ?_))
  --> k : ℕ;  hk : k < oN;  s : ℕ;  x✝ : s < 6  ⊢ Bs s (bf k) (bf l) = oG s k 4 l
  rw [Bse h s hk (bT h l hl),←oGe h _ _ hk hl]; congr 1; ext x; /-> x : Space  ⊢ bf l x = ph 4 l x -/ simp [ph,V4]
lemma owe (i) {f} (hf : Trial f) : Qf (cl i) (uF i) f=∑ k∈range (6*oN),ow k i*ip (ph (k/oN) (k%oN)) f := by
  rw [uF,fl (QF h _) (bT h) _ hf]
  --> ⊢ ∑ i_1 ∈ range oN, ou i i_1 * Qf (cl i) (bf i_1) f = ∑ k ∈ range (6 * oN), ow k i * ip (ph (k / oN) (k % oN)) f
  refine Eq.trans ?_ (sum_range_div_mod 6 oN fun s k=>oO (cl i) s*ou i k*ip (ph s k) f).symm
  --> ⊢ … = ∑ i_1 ∈ range 6, ∑ j ∈ range oN, oO (cl i) i_1 * ou i j * ip (ph i_1 j) f
  rw [sum_comm]; simp only [Qf,mul_sum]; /-> ⊢ ∑ i_1 ∈ range oN, ∑ i_2 ∈ range 6, ou i i_1 * (oO (cl i) i_2 * Bs i_2 (bf i_1) f) = ∑ y ∈ range oN, ∑ x ∈ range 6, oO (cl i) x * ou i y * ip (ph x y) f -/ exact sc fun k hk=>sc fun s _=>by rw [Bse h s hk hf]; /-> k : ℕ;  hk : k < oN;  s : ℕ;  x✝ : s < 6  ⊢ ou i k * (oO (cl i) s * ip (ph s k) f) = oO (cl i) s * ou i k * ip (ph s k) f -/ ring
omit h in
lemma Q3 (f g) : Qf 3 f g=ip f g := by simp [Qf,sum_range_succ,oO,dl,Bs,V4,ip]
lemma coul {a} (ha : a<3) {f} (hf : Test f) : ∫ x,1/‖x-pt fun k=>0.83*nX a k‖*f x^2≤0.000006*(∫ x,gradSq f x)+∫ x,Vf a x*f x^2 := by
  have V := VT h (s:=a) (by omega)
  --> V : Tempered (Vf a)
  set c := pt fun k=>0.83*nX a k
  --> ⊢ ∫ (x : Space), 1 / ‖x - c‖ * f x ^ 2 ≤ (6e-6 * ∫ (x : Space), gradSq f x) + ∫ (x : Space), Vf a x * f x ^ 2
  have P : ∫ x,1/‖x-c‖*f x^2≤∫ x,(0.0000015*(1/‖x-c‖^2*f x^2)+Vf a x*f x^2) := by
    refine integral_mono_ae (by fun_prop) (by fun_prop) ?_
    --> ⊢ (fun x => 1 / ‖x - c‖ * f x ^ 2) ≤ᵐ[volume] fun x => 15e-7 * (1 / ‖x - c‖ ^ 2 * f x ^ 2) + Vf a x * f x ^ 2
    filter_upwards [volume.ae_ne c] with x hx
    --> x : Space;  hx : x ≠ c
    --> ⊢ 1 / ‖x - c‖ * f x ^ 2 ≤ 15e-7 * (1 / ‖x - c‖ ^ 2 * f x ^ 2) + Vf a x * f x ^ 2
    have r : 0<‖x-c‖ := norm_pos_iff.2 (sub_ne_zero.2 hx)
    have g := h.1.2.2.2
    --> g : gr 0 = 0 ∧ gr gn = 0
    have := Minorant.le (g:=gr) (n:=6) (B:= -0.001) (m:=gn) ((minorant_poles 0.0000015 (-1) (by norm_num)).add (Minorant.sum (J:=vn 0) fun j hj=>minorant_gaussian (vc 0 j-if j=0 then 0.001 else 0) (show 0≤va 0 j from h.2.2.1 0 (by omega) j hj))) h.2.2.2.1 h.1.2.2.1 g.1.ge r (g.1.trans_le r.le) (.inl g.2)
    --> this : -1e-3 ≤ 15e-7 / ‖x - c‖ ^ 2 + -1 / ‖x - c‖ + ∑ j ∈ range (vn 0), (vc 0 j - if j = 0 then 1e-3 else 0) * rexp (-va 0 j * ‖x - c‖ ^ 2)
    have v : Vf a x=∑ j∈range (vn 0),vc 0 j*exp (-va 0 j*‖x-c‖^2) := by simp [Vf,Vn,Vc,Va,Vx,gs,ha,c,pt]
    simp only [sub_mul,sum_sub_distrib,←v] at this
    --> this : -1e-3 ≤ 15e-7 / ‖x - c‖ ^ 2 + -1 / ‖x - c‖ + (Vf a x - ∑ x_1 ∈ range (vn 0), (if x_1 = 0 then 1e-3 else 0) * rexp (-va 0 x_1 * ‖x - c‖ ^ 2))
    have z : ∑ j∈range (vn 0),(if j=0 then (0.001:ℝ) else 0)*exp (-va 0 j*‖x-c‖^2)=0.001 := by
      obtain ⟨p,q⟩ := h.2.2.2.2.2.2.2.2.1
      --> p : va 0 0 = 0;  q : 0 < vn 0
      simp [p,q]
    rw [z] at this
    --> this : -1e-3 ≤ 15e-7 / ‖x - c‖ ^ 2 + -1 / ‖x - c‖ + (Vf a x - 1e-3)
    linear_combination mul_le_mul_of_nonneg_right this (sq_nonneg (f x))
  rw [integral_add (by fun_prop) (by fun_prop),integral_const_mul] at P
  --> P : … ≤ (15e-7 * ∫ (a : Space), 1 / ‖a - c‖ ^ 2 * f a ^ 2) + ∫ (a_1 : Space), Vf a a_1 * f a_1 ^ 2
  linarith [hardy hf c]
lemma hyd {a} (ha : a<3) : IndexLE Trial (fun f=>Qf a f f) (cn a) := by
  have k := h.1.2.1
  --> k : 0 < kap
  have z : 0<nZ a := by interval_cases a <;> norm_num [nZ]
  have t : 0<th a := by unfold th; /-> ⊢ 0 < 1.008 * nZ a / (kap * (↑(sh a) + 1)) -/ positivity
  set T := th a+0.000012*nZ a with hT
  have T0 : 0<T := by positivity
  have V := VT h (s:=a) (by omega)
  --> V : Tempered (Vf a)
  have W : Weight fun x=> -nZ a/T*Vf a x := by fun_prop
  have e (f) (hf : Trial f) : Qf a f f= -nZ a*(∫ x,Vf a x*f x^2)+(th a*kap^2/2+0.003*nZ a)*(∫ x,f x^2)+T*((∫ x,gradSq f x)/2) := by
    have := form₁_self (V:=fun _=>0) (by fun_prop) hf
    --> this : form₁ (fun x => 0) f f = (∫ (x : Space), gradSq f x) / 2 + ∫ (x : Space), 0 * f x ^ 2
    rw [hT]; clear W V T0 hT; /-> ⊢ Qf a f f = … + (th a + 12e-6 * nZ a) * ((∫ (x : Space), gradSq f x) / 2) -/ interval_cases a <;> simp [Qf,sum_range_succ,oO,oo,dl,Bs,V4,this,sq]
  have e2 (f) (hf : Trial f) : Qf a f f=T*(form₁ (fun x=> -nZ a/T*Vf a x) f f-(-((th a*kap^2/2+0.003*nZ a))/T)*∫ x,f x^2) := by
    rw [e f hf,form₁_self W hf]; simp only [mul_assoc,integral_const_mul]; field_simp; /-> ⊢ (-((nZ a * ∫ (x : Space), Vf a x * f x ^ 2) * 2) + (th a * kap ^ 2 + nZ a * 2 * 3e-3) * ∫ (x : Space), f x ^ 2) + T * ∫ (x : Space), gradSq f x = (T * ∫ (x : Space), gradSq f x) + -((nZ a * ∫ (x : Space), Vf a x * f x ^ 2) * 2) - -((th a * kap ^ 2 + nZ a * 2 * 3e-3) * ∫ (x : Space), f x ^ 2) -/ ring
  refine (fewBelow_trial (ρ:=-((th a*kap^2/2+0.003*nZ a))/T) W ?_).mono fun f hf=>⟨hf,fun p=>by rw [e2 f hf]; /-> f : Space → ℝ;  hf : Trial f;  p : 0 ≤ form₁ (fun x => -nZ a / T * Vf a x) f f - -(th a * kap ^ 2 / 2 + 3e-3 * nZ a) / T * ∫ (x : Space), f x ^ 2  ⊢ 0 ≤ T * (form₁ (fun x => -nZ a / T * Vf a x) f f - -(th a * kap ^ 2 / 2 + 3e-3 * nZ a) / T * ∫ (x : Space), f x ^ 2) -/ exact mul_nonneg T0.le p⟩
  --> ⊢ FewBelow Test (form₁ fun x => -nZ a / T * Vf a x) (-(th a * kap ^ 2 / 2 + 3e-3 * nZ a) / T) (cn a)
  let c := pt fun k=>0.83*nX a k
  let Z := kap*((sh a:ℝ)+1)
  have Z0 : 0<Z := by positivity
  refine (isL2Form_form₁ W).test.fewBelow (hydrogenShells (sh a)) (fun q x=>hydrogenState Z q (x-c)) (fun q hq=>((trial_hydrogenState Z0 hq).comp (Proper.id.sub_const c)).memLp) ?_ fun f hf o=>?_
  --> ⊢ #(hydrogenShells (sh a)) ≤ cn a
  · have := sum_hydrogenShells (sh a) fun _=>1
    --> this : ∑ q ∈ hydrogenShells (sh a), 1 = ∑ l ∈ range (sh a), ∑ k ∈ range (2 * l + 1), ∑ j ∈ range (sh a - l), 1
    rw [sum_const,nsmul_one] at this
    --> this : ↑(#(hydrogenShells (sh a))) = ∑ l ∈ range (sh a), ∑ k ∈ range (2 * l + 1), ∑ j ∈ range (sh a - l), 1
    rw [←Nat.cast_le (α:=ℝ),this]; obtain rfl|rfl|rfl : a=0∨a=1∨a=2 := by omega
    --> ⊢ ∑ l ∈ range (sh 0), ∑ k ∈ range (2 * l + 1), ∑ j ∈ range (sh 0 - l), 1 ≤ ↑(cn 0)
    all_goals norm_num [sh,cn,sum_range_succ]
  --> f : Space → ℝ;  hf : Test f
  --> o : ∀ a_1 ∈ hydrogenShells (sh a), ∫ (x : Space), hydrogenState Z a_1 (x - c) * f x = 0
  --> ⊢ -(th a * kap ^ 2 / 2 + 3e-3 * nZ a) / T * ∫ (x : Space), f x ^ 2 ≤ form₁ (fun x => -nZ a / T * Vf a x) f f
  rw [←sub_nonneg,←mul_nonneg_iff_of_pos_left T0,←e2 f hf.trial,e f hf.trial]
  --> ⊢ 0 ≤ ((-nZ a * ∫ (x : Space), Vf a x * f x ^ 2) + (th a * kap ^ 2 / 2 + 3e-3 * nZ a) * ∫ (x : Space), f x ^ 2) + T * ((∫ (x : Space), gradSq f x) / 2)
  have H := hydrogen_shells Z0 c (sh a) hf
  --> H : (bohrLevel Z (sh a) * ∫ (x : Space), f x ^ 2) - ∑ q ∈ hydrogenShells (sh a), (bohrLevel Z (sh a) - bohrLevel Z (q.2.2 + q.1)) * (∫ (x : Space), hydrogenState Z q (x - c) * f x) ^ 2 ≤ form₁ (fun x => -Z / ‖x - c‖) f f
  rw [sum_eq_zero fun q hq=>by rw [o q hq]; simp,form₁_self (by fun_prop) hf.trial] at H
  --> H : … - 0 ≤ (∫ (x : Space), gradSq f x) / 2 + ∫ (x : Space), -Z / ‖x - c‖ * f x ^ 2
  have b : bohrLevel Z (sh a)= -kap^2/2 := by simp only [bohrLevel,Z]; /-> ⊢ -(kap * (↑(sh a) + 1) / (↑(sh a) + 1)) ^ 2 / 2 = -kap ^ 2 / 2 -/ field_simp
  have i : ∫ x,-Z/‖x-c‖*f x^2= -Z*∫ x,1/‖x-c‖*f x^2 := by rw [←integral_const_mul]; /-> ⊢ ∫ (x : Space), -Z / ‖x - c‖ * f x ^ 2 = ∫ (a : Space), -Z * (1 / ‖a - c‖ * f a ^ 2) -/ exact ic fun _=>by ring
  have tz : th a*Z=1.008*nZ a := div_mul_cancel₀ _ Z0.ne'
  have P : ∫ x,Vf a x*f x^2≤∫ x,(1.008*(1/‖x-c‖*f x^2)+0.003*f x^2) := by
    refine integral_mono_ae (by fun_prop) (by fun_prop) ?_
    --> ⊢ (fun x => Vf a x * f x ^ 2) ≤ᵐ[volume] fun x => 1.008 * (1 / ‖x - c‖ * f x ^ 2) + 3e-3 * f x ^ 2
    filter_upwards [volume.ae_ne c] with x hx
    --> x : Space;  hx : x ≠ c  ⊢ Vf a x * f x ^ 2 ≤ 1.008 * (1 / ‖x - c‖ * f x ^ 2) + 3e-3 * f x ^ 2
    have r : 0<‖x-c‖ := norm_pos_iff.2 (sub_ne_zero.2 hx)
    have g := h.1.2.2.2
    --> g : gr 0 = 0 ∧ gr gn = 0
    have := Minorant.le (g:=gr) (n:=6) (B:= -0.003) (m:=gn) ((minorant_poles 0 1.008 (by norm_num)).add (Minorant.sum (J:=vn 0) fun j hj=>minorant_gaussian (-vc 0 j) (show 0≤va 0 j from h.2.2.1 0 (by omega) j hj))) h.2.2.2.2.2.2.2.1 h.1.2.2.1 g.1.ge r (g.1.trans_le r.le) (.inl g.2)
    --> this : -3e-3 ≤ 0 / ‖x - c‖ ^ 2 + 1.008 / ‖x - c‖ + ∑ j ∈ range (vn 0), -vc 0 j * rexp (-va 0 j * ‖x - c‖ ^ 2)
    have v : Vf a x=∑ j∈range (vn 0),vc 0 j*exp (-va 0 j*‖x-c‖^2) := by simp [Vf,Vn,Vc,Va,Vx,gs,ha,c,pt]
    simp only [neg_mul (vc _ _),sum_neg_distrib,←v] at this
    --> this : -3e-3 ≤ 0 / ‖x - c‖ ^ 2 + 1.008 / ‖x - c‖ + -Vf a x
    linear_combination mul_le_mul_of_nonneg_right this (sq_nonneg (f x))
  rw [integral_add (by fun_prop) (by fun_prop),integral_const_mul,integral_const_mul] at P
  --> P : ∫ (x : Space), Vf a x * f x ^ 2 ≤ (1.008 * ∫ (a : Space), 1 / ‖a - c‖ * f a ^ 2) + 3e-3 * ∫ (a : Space), f a ^ 2
  have gp : 0≤∫ x,gradSq f x := integral_nonneg fun x=>sum_nonneg fun _ _=>sq_nonneg _
  rw [b,i] at H; rw [hT]
  --> H : (-kap ^ 2 / 2 * ∫ (x : Space), f x ^ 2) - 0 ≤ (∫ (x : Space), gradSq f x) / 2 + -Z * ∫ (x : Space), 1 / ‖x - c‖ * f x ^ 2
  --> ⊢ 0 ≤ … + (th a + 12e-6 * nZ a) * ((∫ (x : Space), gradSq f x) / 2)
  linear_combination th a*H+nZ a*P-(∫ x,1/‖x-c‖*f x^2)*tz+0.000006*nZ a*gp
lemma Bpos {f} (hf : Trial f) : 0≤Qf 4 f f+∑ i∈range 261,Qf (cl i) (uF i) f^2 := by
  have H (a) (ha : a<3) : 0≤Qf a f f+∑ i∈range (cn a),Qf (cl (co a+i)) (uF (co a+i)) f^2 := by
    have c (i) (hi : i<cn a) : cl (co a+i)=a := by unfold cl co; unfold cn at hi; /-> hi : i < if a = 0 then 140 else if a = 1 then 30 else 91  ⊢ (if (if a = 0 then 0 else if a = 1 then 140 else 170) + i < 140 then 0 else if (if a = 0 then 0 else if a = 1 then 140 else 170) + i < 170 then 1 else if (if a = 0 then 0 else if a = 1 then 140 else 170) + i < 261 then 2 else if (if a = 0 then 0 else if a = 1 then 140 else 170) + i < om then 3 else 4) = a -/ split_ifs at hi ⊢ <;> omega
    refine ((QF h a).finite_rank_le (u:=fun i=>uF (co a+i)) (d:=fun _=>1) (hyd h ha) (fun _ _=>uFT h _) (by simp) (psd_congr (h.2.2.2.2.2.1 a ha) fun i hi j _=>?_) f hf).trans_eq (congrArg _ (sc fun i hi=>by simp [c i hi]))
    --> i : ℕ;  hi : i < cn a;  j : ℕ;  x✝ : j < cn a
    --> ⊢ -oF (co a + i) (co a + j) - dl i j = -Qf a (uF (co a + i)) (uF (co a + j)) - if i = j then 1 else 0
    simp [←oFe h,c i hi,dl]
  have e : Qf 4 f f=Qf 0 f f+Qf 1 f f+Qf 2 f f+Bs 3 f f := by simp [Qf,sum_range_succ,oO,dl]; ring
  have p : 0≤Bs 3 f f := by
    rw [Bs,if_pos (by omega)]
    --> ⊢ 0 ≤ ∫ (x : Space), Vf 3 x * (f x * f x)
    exact integral_nonneg fun x=>mul_nonneg (sum_nonneg fun t ht=>mul_nonneg (h.2.2.2.2.1.2.2 t (mem_range.1 ht)) (exp_pos _).le) (mul_self_nonneg _)
  have a := H 0 (by omega); have b := H 1 (by omega); have c := H 2 (by omega)
  --> a : 0 ≤ Qf 0 f f + ∑ i ∈ range (cn 0), Qf (cl (co 0 + i)) (uF (co 0 + i)) f ^ 2
  --> b : 0 ≤ Qf 1 f f + ∑ i ∈ range (cn 1), Qf (cl (co 1 + i)) (uF (co 1 + i)) f ^ 2
  --> c : 0 ≤ Qf 2 f f + ∑ i ∈ range (cn 2), Qf (cl (co 2 + i)) (uF (co 2 + i)) f ^ 2
  simp [cn,co] at a b c
  --> a : 0 ≤ Qf 0 f f + ∑ x ∈ range 140, Qf (cl x) (uF x) f ^ 2
  --> b : 0 ≤ Qf 1 f f + ∑ x ∈ range 30, Qf (cl (140 + x)) (uF (140 + x)) f ^ 2
  --> c : 0 ≤ Qf 2 f f + ∑ x ∈ range 91, Qf (cl (170 + x)) (uF (170 + x)) f ^ 2
  rw [sum_range_add _ 170 91,sum_range_add _ 140 30]; /-> ⊢ 0 ≤ Qf 4 f f + (∑ x ∈ range 140, Qf (cl x) (uF x) f ^ 2 + ∑ x ∈ range 30, Qf (cl (140 + x)) (uF (140 + x)) f ^ 2 + ∑ x ∈ range 91, Qf (cl (170 + x)) (uF (170 + x)) f ^ 2) -/ linarith
lemma one0 {f} (hf : Trial f) : quad oM oh (fun a=>ip (uF (261+a)) f)≤Qf 4 f f+de*ip f f := by
  obtain ⟨c,hc⟩ : ∃ c:ℕ→ℝ,∀ i,Qf (cl i) (uF i) f=c i := ⟨_,fun _=>rfl⟩
  have c4 (i) : cl (om+i)=4 := by unfold cl om; /-> ⊢ (if 261 + oM + i < 140 then 0 else if 261 + oM + i < 170 then 1 else if 261 + oM + i < 261 then 2 else if 261 + oM + i < 261 + oM then 3 else 4) = 4 -/ split_ifs <;> omega
  have UT : ∀ i<om,Trial (uF (om+i)) := fun _ _=>uFT h _
  have PT : ∀ k<6*oN,Trial (ph (k/oN) (k%oN)) := fun k _=>phT h _ (Nat.mod_lt _ h.1.1)
  let S (i) := lc (6*oN) (os i) fun k=>ph (k/oN) (k%oN)
  have ST : ∀ i<om,Trial (S i) := fun _ _=>lcT PT _
  have ex {Q} (q : IsForm Trial Q) {u} (hu : Trial u) (t:ℝ) : Q (t • u+f) (t • u+f)=t^2*Q u u+2*t*Q u f+Q f f := by
    have w := q.closed t u f hu hf
    --> w : Trial (t • u + f)
    rw [q.linear _ w t u f hu hf,q.symm _ _ w hu,q.symm _ _ w hf,q.linear _ hu t u f hu hf,q.linear _ hf t u f hu hf,q.symm f u hf hu]; /-> ⊢ t * (t * Q u u + Q u f) + (t * Q u f + Q f f) = t ^ 2 * Q u u + 2 * t * Q u f + Q f f -/ ring
  have uT := lcT UT c
  --> uT : Trial (lc om c fun i => uF (om + i))
  have B := Bpos h (isSubspace_trial.closed (-1) _ f uT hf)
  --> B : 0 ≤ Qf 4 ((-1 • lc om c fun i => uF (om + i)) + f) ((-1 • lc om c fun i => uF (om + i)) + f) + ∑ i ∈ range 261, Qf (cl i) (uF i) ((-1 • lc om c fun i => uF (om + i)) + f) ^ 2
  have e1 : Qf 4 (lc om c fun i=>uF (om+i)) (lc om c fun i=>uF (om+i))=quad om (fun i j=>oF (om+i) (om+j)) c :=
    ((QF h 4).expand UT c c).trans (by simp only [quad,←oFe h,c4])
  rw [ex (QF h 4) uT,e1,fl (QF h 4) UT _ hf,sc (n:=261) (g:=fun l=>(∑ i∈range om,oL l i*c i)*∑ i∈range om,oL l i*c i)] at B
  swap
  --> B : 0 ≤ (-1) ^ 2 * quad om (fun i j => oF (om + i) (om + j)) c + 2 * -1 * ∑ i ∈ range om, c i * Qf 4 (uF (om + i)) f + Qf 4 f f + …
  --> ⊢ ∀ i < 261, Qf (cl i) (uF i) ((-1 • lc om c fun i => uF (om + i)) + f) ^ 2 = (∑ i_1 ∈ range om, oL i i_1 * c i_1) * ∑ i_1 ∈ range om, oL i i_1 * c i_1
  · intro l hl
    --> l : ℕ;  hl : l < 261
    --> ⊢ Qf (cl l) (uF l) … ^ 2 = (∑ i ∈ range om, oL l i * c i) * ∑ i ∈ range om, oL l i * c i
    have : l<om := by unfold om; /-> ⊢ l < 261 + oM -/ omega
    rw [(QF h _).linear _ (uFT h l) _ _ _ uT hf,fr (QF h _) UT _ (uFT h l),←sq,hc]; congr 1
    --> ⊢ -1 * ∑ i ∈ range om, c i * Qf (cl l) (uF l) (uF (om + i)) + c l = ∑ i ∈ range om, oL l i * c i
    simp [oFe h,oL,sub_mul,dl,this,mul_comm (c _)]; /-> ⊢ -∑ x ∈ range om, oF l (om + x) * c x + c l = c l - ∑ x ∈ range om, oF l (om + x) * c x -/ ring
  --> B : 0 ≤ (-1) ^ 2 * quad om (fun i j => oF (om + i) (om + j)) c + 2 * -1 * ∑ i ∈ range om, c i * Qf 4 (uF (om + i)) f + Qf 4 f f + ∑ i ∈ range 261, (∑ i_1 ∈ range om, oL i i_1 * c i_1) * ∑ i_1 ∈ range om, oL i i_1 * c i_1
  have R : 0≤ ip ((1/de) • lc om c S+f) ((1/de) • lc om c S+f) := integral_nonneg fun _=>mul_self_nonneg _
  have e2 : ip (lc om c S) (lc om c S)=quad om (fun i j=>∑ k∈range (6*oN),os i k*oS1 k j) c := by
    refine (ipF.expand ST c c).trans (quad_congr (fun i _ j hj=>?_) c)
    --> i : ℕ;  x✝ : i < om;  j : ℕ;  hj : j < om  ⊢ ip (S i) (S j) = ∑ k ∈ range (6 * oN), os i k * oS1 k j
    refine (fl ipF PT _ (ST j hj)).trans (sc fun k hk=>congrArg _ ?_)
    --> k : ℕ;  hk : k < 6 * oN  ⊢ ip (ph (k / oN) (k % oN)) (S j) = oS1 k j
    exact (fr ipF PT _ (PT k hk)).trans (sc fun l _=>by rw [oGe h _ _ (Nat.mod_lt _ h.1.1) (Nat.mod_lt _ h.1.1),mul_comm,oGG])
  have e3 (i) : ip (S i) f=Qf 4 (uF (om+i)) f-∑ j∈range om,oY i j*c j := by
    rw [←c4 i]; simp only [S,fl ipF PT _ hf,←hc,owe h _ hf,os,sub_mul,sum_sub_distrib,sum_mul,mul_sum,mul_assoc]
    --> ⊢ ∑ x ∈ range (6 * oN), ow x (om + i) * ip (ph (x / oN) (x % oN)) f - ∑ x ∈ range (6 * oN), ∑ x_1 ∈ range om, oY i x_1 * (ow x x_1 * ip (ph (x / oN) (x % oN)) f) = ∑ k ∈ range (6 * oN), ow k (om + i) * ip (ph (k / oN) (k % oN)) f - ∑ x ∈ range om, ∑ i_1 ∈ range (6 * oN), oY i x * (ow i_1 x * ip (ph (i_1 / oN) (i_1 % oN)) f)
    rw [sum_comm]
  have e4 : ∑ i∈range om,c i*∑ j∈range om,oY i j*c j=quad om oY c := by simp only [quad,mul_sum,mul_assoc]
  rw [ex ipF (lcT ST c),e2,fl ipF ST _ hf] at R
  --> R : 0 ≤ (1 / de) ^ 2 * quad om (fun i j => ∑ k ∈ range (6 * oN), os i k * oS1 k j) c + 2 * (1 / de) * ∑ i ∈ range om, c i * ip (S i) f + ip f f
  simp only [e3,mul_sub,sum_sub_distrib,e4] at R
  --> R : 0 ≤ … + (2 * (1 / de) * ∑ x ∈ range om, c x * Qf 4 (uF (om + x)) f - 2 * (1 / de) * quad om oY c) + ip f f
  have P := quad_nonneg h.2.2.2.2.2.2.1 c
  --> P : 0 ≤ quad om (fun i j => 2 * oY i j - oF (om + i) (om + j) - ∑ l ∈ range 261, oL l i * oL l j - 1 / de * ∑ k ∈ range (6 * oN), os i k * oS1 k j - if i < 261 ∨ j < 261 then 0 else oh (i - 261) (j - 261)) c
  rw [quad_sub,quad_sub,quad_sub,quad_sub,quad_mul,quad_mul,quad_sum (range 261)] at P
  --> P : 0 ≤ 2 * quad om oY c - quad om (fun i j => oF (om + i) (om + j)) c - ∑ a ∈ range 261, quad om (fun i j => oL a i * oL a j) c - 1 / de * quad om (fun i j => …) c - quad om (fun i j => …) c
  simp only [quad_outer] at P
  --> P : 0 ≤ … - ∑ x ∈ range 261, (∑ i ∈ range om, oL x i * c i) * ∑ i ∈ range om, oL x i * c i - … - …
  have e5 : quad om (fun i j=>if i<261∨j<261 then 0 else oh (i-261) (j-261)) c=quad oM oh (fun a=>ip (uF (261+a)) f) := by
    have k (i) (hi : i<oM) : c (261+i)=ip (uF (261+i)) f := by
      rw [←hc,←Q3]; congr 1; unfold cl om; /-> ⊢ (if 261 + i < 140 then 0 else if 261 + i < 170 then 1 else if 261 + i < 261 then 2 else if 261 + i < 261 + oM then 3 else 4) = 3 -/ split_ifs <;> omega
    rw [quad,om,sum_range_add,sum_eq_zero fun i hi=>by simp [mem_range.1 hi],zero_add]; refine sc fun i hi=>?_
    --> i : ℕ;  hi : i < oM
    --> ⊢ ∑ j ∈ range (261 + oM), (c (261 + i) * if 261 + i < 261 ∨ j < 261 then 0 else oh (261 + i - 261) (j - 261)) * c j = ∑ j ∈ range oM, (fun a => ip (uF (261 + a)) f) i * oh i j * (fun a => ip (uF (261 + a)) f) j
    rw [sum_range_add,sum_eq_zero fun i hi=>by simp [mem_range.1 hi],zero_add]; /-> ⊢ ∑ x ∈ range oM, (c (261 + i) * if 261 + i < 261 ∨ 261 + x < 261 then 0 else oh (261 + i - 261) (261 + x - 261)) * c (261 + x) = … -/ exact sc fun j hj=>by simp [k i hi,k j hj]
  rw [e5] at P
  --> P : 0 ≤ … - quad oM oh fun a => ip (uF (261 + a)) f
  have d := h.2.2.2.2.1.1
  --> d : 0 < de
  have fin (a b c e:ℝ) (r : 0≤(1/de)^2*a+(2*(1/de)*b-2*(1/de)*c)+e) : 0≤1/de*a+2*b-2*c+de*e := (mul_nonneg d.le r).trans_eq (by field_simp; ring)
  linarith [fin _ _ _ _ R]
lemma one1 {f} (hf : Test f) : oe*(∫ x,f x^2)+quad oM oh (fun a=>ip (uF (261+a)) f)≤form₁ (fun x=>Vf 3 x-∑ a∈range 3,nZ a*(1/‖x-pt fun k=>0.83*nX a k‖)) f f := by
  have V := VT h (s:=3) (by omega)
  --> V : Tempered (Vf 3)
  have H := one0 h hf.trial
  --> H : (quad oM oh fun a => ip (uF (261 + a)) f) ≤ Qf 4 f f + de * ip f f
  have k := form₁_self (V:=fun _=>0) (by fun_prop) hf.trial
  --> k : form₁ (fun x => 0) f f = (∫ (x : Space), gradSq f x) / 2 + ∫ (x : Space), 0 * f x ^ 2
  rw [form₁_self (by fun_prop) hf.trial]
  --> ⊢ … ≤ (∫ (x : Space), gradSq f x) / 2 + ∫ (x : Space), (Vf 3 x - …) * f x ^ 2
  simp (disch:=fun_prop) only [sum_range_succ,sum_range_zero,zero_add,sub_mul,add_mul,mul_assoc,integral_sub,integral_add,integral_const_mul]
  --> ⊢ … ≤ (∫ (x : Space), gradSq f x) / 2 + ((∫ (a : Space), Vf 3 a * f a ^ 2) - (((nZ 0 * ∫ (a : Space), 1 / ‖a - pt fun k => 0.83 * nX 0 k‖ * f a ^ 2) + nZ 1 * ∫ (a : Space), 1 / ‖a - pt fun k => 0.83 * nX 1 k‖ * f a ^ 2) + nZ 2 * ∫ (a : Space), 1 / ‖a - pt fun k => 0.83 * nX 2 k‖ * f a ^ 2))
  have a := coul h (a:=0) (by omega) hf; have b := coul h (a:=1) (by omega) hf; have c := coul h (a:=2) (by omega) hf
  --> a : ∫ (x : Space), 1 / ‖x - pt fun k => 0.83 * nX 0 k‖ * f x ^ 2 ≤ (6e-6 * ∫ (x : Space), gradSq f x) + ∫ (x : Space), Vf 0 x * f x ^ 2
  --> b : ∫ (x : Space), 1 / ‖x - pt fun k => 0.83 * nX 1 k‖ * f x ^ 2 ≤ (6e-6 * ∫ (x : Space), gradSq f x) + ∫ (x : Space), Vf 1 x * f x ^ 2
  --> c : ∫ (x : Space), 1 / ‖x - pt fun k => 0.83 * nX 2 k‖ * f x ^ 2 ≤ (6e-6 * ∫ (x : Space), gradSq f x) + ∫ (x : Space), Vf 2 x * f x ^ 2
  have g : 0≤∫ x,gradSq f x := integral_nonneg fun x=>sum_nonneg fun _ _=>sq_nonneg _
  have t := mul_le_mul_of_nonneg_right h.2.2.2.2.1.2.1 g
  --> t : oO 4 5 * ∫ (x : Space), gradSq f x ≤ 0.999916 * ∫ (x : Space), gradSq f x
  have o : oO 4 0= -4 ∧ oO 4 1= -1 ∧ oO 4 2= -2 ∧ oO 4 3=1 ∧ nZ 0=4 ∧ nZ 1=1 ∧ nZ 2=2 := by simp [oO,oo,dl,nZ]
  have i : ip f f=∫ x,f x^2 := by simp only [ip,sq]
  simp [Qf,sum_range_succ,o,Bs,V4,k,←sq,i,de] at H
  --> H : … ≤ (((-(4 * ∫ (x : Space), Vf 0 x * f x ^ 2) + -∫ (x : Space), Vf 1 x * f x ^ 2) + -(2 * ∫ (x : Space), Vf 2 x * f x ^ 2) + ∫ (x : Space), Vf 3 x * f x ^ 2) + oO 4 4 * ∫ (x : Space), f x ^ 2) + oO 4 5 * ((∫ (x : Space), gradSq f x) / 2) + (-oe - oO 4 4) * ∫ (x : Space), f x ^ 2
  simp only [o]; /-> ⊢ … ≤ (∫ (x : Space), gradSq f x) / 2 + ((∫ (a : Space), Vf 3 a * f a ^ 2) - (((4 * …) + 1 * …) + 2 * …)) -/ linarith
end
end W
end
end

-- Module T2
section
noncomputable section
set_option autoImplicit false
namespace W
open QM Numerics Finset Real
def AA (r : ℝ) := ∑ t∈range (an+1),Af t r
def WW (r : ℝ) := 1/r-kc*exp (-ka*r^2)
lemma AW (h : Tw.Facts) {r} (hr : 0<r) : 0<AA r ∧ 1≤AA r*WW r := by
  obtain ⟨⟨n,g0,g1,c,a,ca,d,bd,tl,b0,b⟩,C,-⟩ := h
  --> n : 0 < cN;  g0 : cg 0 = 0;  g1 : cg cN = 100;  c : 0 ≤ kc;  a : 0 < ka;  ca : kc ≤ 50 * ka
  --> d : 0 ≤ ad 0;  bd : 2e-2 ≤ -ab 0 * ad 0
  --> tl : 0 ≤ ∑ t ∈ range an, min 0 (Af (t + 1) 100) + ad 0 * rexp (-ab 0 * 10000) - 200;  b0 : ab 0 ≤ 0
  --> b : ∀ t < an, 0 ≤ ab (t + 1)
  --> C : ∀ i < cN, 0 ≤ cg i ∧ 0 < cg (i + 1) ∧ 0 < Am i ∧ 1 ≤ Am i * (1 / cg (i + 1) - kc * rexp (-ka * cg i ^ 2))
  have k (x y : ℝ) (p : 0<x) (q : 1≤x*y) (u : x≤AA r) (v : y≤WW r) : 0<AA r ∧ 1≤AA r*WW r :=
    ⟨p.trans_le u,q.trans (mul_le_mul u v (by nlinarith) (by linarith))⟩
  rcases le_total r 100 with l|l
  --> l : r ≤ 100
  · obtain ⟨i,hi,u,v⟩ := exists_mesh_cell cg n (x:=r) ⟨by linarith,by linarith⟩
    --> i : ℕ;  hi : i < cN;  u : cg i ≤ r;  v : r ≤ cg (i + 1)
    obtain ⟨p,q,s,t⟩ := C i hi
    --> p : 0 ≤ cg i;  q : 0 < cg (i + 1);  s : 0 < Am i
    --> t : 1 ≤ Am i * (1 / cg (i + 1) - kc * rexp (-ka * cg i ^ 2))
    have u2 : cg i^2≤r^2 := by gcongr
    have v2 : r^2≤cg (i+1)^2 := by gcongr
    refine k _ _ s t (sum_le_sum fun t _=>?_) (sub_le_sub (by gcongr) (mul_le_mul_of_nonneg_left (exp_le_exp.2 (by nlinarith)) c))
    --> t : ℕ;  x✝ : t ∈ range (an + 1)  ⊢ min (Af t (cg i)) (Af t (cg (i + 1))) ≤ Af t r
    rw [min_le_iff]; unfold Af
    --> ⊢ ad t * rexp (-ab t * cg i ^ 2) ≤ ad t * rexp (-ab t * r ^ 2) ∨ ad t * rexp (-ab t * cg (i + 1) ^ 2) ≤ ad t * rexp (-ab t * r ^ 2)
    rcases le_total 0 (ad t) with x|x <;> rcases le_total 0 (ab t) with y|y
    --> x : 0 ≤ ad t;  y : 0 ≤ ab t
    · exact .inr (mul_le_mul_of_nonneg_left (exp_le_exp.2 (by nlinarith only [y,v2])) x)
    --> x : 0 ≤ ad t;  y : ab t ≤ 0
    · exact .inl (mul_le_mul_of_nonneg_left (exp_le_exp.2 (by nlinarith only [y,u2])) x)
    --> x : ad t ≤ 0;  y : 0 ≤ ab t
    · exact .inl (mul_le_mul_of_nonpos_left (exp_le_exp.2 (by nlinarith only [y,u2])) x)
    --> x : ad t ≤ 0;  y : ab t ≤ 0
    · exact .inr (mul_le_mul_of_nonpos_left (exp_le_exp.2 (by nlinarith only [y,v2])) x)
  --> l : 100 ≤ r
  · have r2 : 100^2≤r^2 := by gcongr
    refine k (2*r) (1/(2*r)) (by positivity) (by field_simp; rfl) ?_ ?_
    --> ⊢ 2 * r ≤ AA r
    · have S : ∑ t∈range an,min 0 (Af (t+1) 100)≤∑ t∈range an,Af (t+1) r := sum_le_sum fun t ht=>by
        --> t : ℕ;  ht : t ∈ range an  ⊢ min 0 (Af (t + 1) 100) ≤ Af (t + 1) r
        have y := b t (mem_range.1 ht)
        --> y : 0 ≤ ab (t + 1)
        rw [min_le_iff]; unfold Af
        --> ⊢ 0 ≤ ad (t + 1) * rexp (-ab (t + 1) * r ^ 2) ∨ ad (t + 1) * rexp (-ab (t + 1) * 100 ^ 2) ≤ ad (t + 1) * rexp (-ab (t + 1) * r ^ 2)
        rcases le_total 0 (ad (t+1)) with x|x
        --> x : 0 ≤ ad (t + 1)
        · left; /-> ⊢ 0 ≤ ad (t + 1) * rexp (-ab (t + 1) * r ^ 2) -/ positivity
        --> x : ad (t + 1) ≤ 0
        · exact .inr (mul_le_mul_of_nonpos_left (exp_le_exp.2 (by nlinarith only [y,r2])) x)
      rw [AA,sum_range_succ']
      --> ⊢ 2 * r ≤ ∑ k ∈ range an, Af (k + 1) r + Af 0 r
      have z : 0≤ -ab 0*(r^2-10000) := mul_nonneg (by linarith) (by linarith)
      have e : exp (-ab 0*10000)+ -ab 0*(r^2-10000)≤exp (-ab 0*r^2) := by
        rw [show -ab 0*r^2= -ab 0*10000+ -ab 0*(r^2-10000) by ring,exp_add]
        --> ⊢ rexp (-ab 0 * 10000) + -ab 0 * (r ^ 2 - 10000) ≤ rexp (-ab 0 * 10000) * rexp (-ab 0 * (r ^ 2 - 10000))
        nlinarith only [z,add_one_le_exp (-ab 0*(r^2-10000)),one_le_exp (show 0≤ -ab 0*10000 by linarith)]
      have : Af 0 r=ad 0*exp (-ab 0*r^2) := rfl
      linarith [mul_le_mul_of_nonneg_left e d,mul_le_mul_of_nonneg_left bd (sub_nonneg.2 r2),sq_nonneg (r-100)]
    --> ⊢ 1 / (2 * r) ≤ WW r
    · have : kc*exp (-ka*r^2)≤1/(2*r) := by
        rw [neg_mul,exp_neg,←div_eq_mul_inv,div_le_div_iff₀ (exp_pos _) (by positivity)]
        --> ⊢ kc * (2 * r) ≤ 1 * rexp (ka * r ^ 2)
        linarith [add_one_le_exp (ka*r^2),mul_le_mul_of_nonneg_left ca hr.le,mul_le_mul_of_nonneg_left l (mul_pos a hr).le]
      unfold WW; /-> ⊢ 1 / (2 * r) ≤ 1 / r - kc * rexp (-ka * r ^ 2) -/ linear_combination this
lemma i2 {F : Config 2 → ℝ} (h : Integrable F) : ∫ x,F x=∫ x,∫ y,F ![x,y] := …  -- left out, as it's much like another proof
lemma pg2 {p q b : ℝ} (hp : 0<p) (hq : 0<q) (hb : 0<p*q/(p+q)+b) (P Q) :
    Integrable (fun x:Config 2=>exp (-b*‖x 0-x 1‖^2)*(gs p P (x 0)*gs q Q (x 1))) ∧
    ∫ x:Config 2,exp (-b*‖x 0-x 1‖^2)*(gs p P (x 0)*gs q Q (x 1))=vol (p+q)*√π^3*tri (p*q/(p+q)+b) (-b*(p*q/(p+q)*ds P Q)) := by
  have s := add_pos hp hq
  --> s : 0 < p + q
  have D : 0<p*q+b*(p+q) := (mul_pos hb s).trans_eq (by field_simp)
  have u : 0<q+b := by by_contra! z; /-> z : q + b ≤ 0  ⊢ False -/ nlinarith
  have ee : p+q*b/(q+b)=(p*q+b*(p+q))/(q+b) := by field_simp; /-> ⊢ p * (q + b) + q * b = p * q + b * (p + q) -/ ring
  have ef : p*q/(p+q)+b=(p*q+b*(p+q))/(p+q) := by field_simp
  have v : 0<p+q*b/(q+b) := by rw [ee]; /-> ⊢ 0 < (p * q + b * (p + q)) / (q + b) -/ positivity
  have vp {a} (h : 0<a) : 0<vol a := by unfold vol; /-> ⊢ 0 < √(π / a) ^ 3 -/ positivity
  let F (z : Space×Space) := exp (-b*‖z.1-z.2‖^2)*(gs p P z.1*gs q Q z.2)
  have I (x) : ∫ y,F (x,y)=gs p P x*gs (q*b/(q+b)) Q x*vol (q+b) := by
    obtain ⟨X,rfl⟩ : ∃ X,pt X=x := ⟨fun k=>x (Fin.ofNat 3 k),by ext k; /-> k : Fin 3  ⊢ (pt fun k => x.ofLp (Fin.ofNat 3 k)).ofLp k = x.ofLp k -/ fin_cases k <;> rfl⟩
    --> ⊢ ∫ (y : Space), F (pt X, y) = gs p P (pt X) * gs (q * b / (q + b)) Q (pt X) * vol (q + b)
    trans ∫ y,gs p P (pt X)*(gs q Q y*gs b X y)
    --> ⊢ ∫ (y : Space), F (pt X, y) = ∫ (y : Space), gs p P (pt X) * (gs q Q y * gs b X y)
    · exact ic fun y=>by simp only [F,gs,norm_sub_rev y (pt X)]; /-> y : Space  ⊢ rexp (-b * ‖pt X - y‖ ^ 2) * (rexp (-p * ‖pt X - pt P‖ ^ 2) * rexp (-q * ‖y - pt Q‖ ^ 2)) = rexp (-p * ‖pt X - pt P‖ ^ 2) * (rexp (-q * ‖y - pt Q‖ ^ 2) * rexp (-b * ‖pt X - y‖ ^ 2)) -/ ring
    --> ⊢ ∫ (y : Space), gs p P (pt X) * (gs q Q y * gs b X y) = …
    · rw [integral_const_mul,gi2 u]; /-> ⊢ gs p P (pt X) * (kk q b Q X * vol (q + b)) = gs p P (pt X) * gs (q * b / (q + b)) Q (pt X) * vol (q + b) -/ simp only [gs,kk,nds,dsc Q,mul_assoc]
  have J : ∫ x,∫ y,F (x,y)=kk p (q*b/(q+b)) P Q*vol (p+q*b/(q+b))*vol (q+b) := by simp only [I,integral_mul_const,gi2 v]
  have := vp u; have := vp v
  --> this✝ : 0 < vol (q + b);  this : 0 < vol (p + q * b / (q + b))
  have K : Integrable F (volume.prod volume) := by
    refine (integrable_prod_iff (Continuous.aestronglyMeasurable (by simp only [F,gs]; fun_prop))).2 ⟨ae_of_all _ fun x=>.of_integral_ne_zero ?_,.of_integral_ne_zero ?_⟩
    --> x : Space  ⊢ ∫ (a : Space), F (x, a) ≠ 0
    · rw [I]; unfold gs; /-> ⊢ rexp (-p * ‖x - pt P‖ ^ 2) * rexp (-(q * b / (q + b)) * ‖x - pt Q‖ ^ 2) * vol (q + b) ≠ 0 -/ positivity
    --> ⊢ ∫ (a : Space) (y : Space), ‖F (a, y)‖ ≠ 0
    · have n (z) : ‖F z‖=F z := norm_of_nonneg (by simp only [F,gs]; /-> z : Space × Space  ⊢ 0 ≤ rexp (-b * ‖z.1 - z.2‖ ^ 2) * (rexp (-p * ‖z.1 - pt P‖ ^ 2) * rexp (-q * ‖z.2 - pt Q‖ ^ 2)) -/ positivity)
      simp only [n]; rw [J]; unfold kk; /-> ⊢ rexp (-(p * (q * b / (q + b)) / (p + q * b / (q + b))) * ds P Q) * vol (p + q * b / (q + b)) * vol (q + b) ≠ 0 -/ positivity
  have m := volume_preserving_finTwoArrow Space
  --> m : MeasurePreserving (⇑MeasurableEquiv.finTwoArrow) volume volume
  have L : Integrable fun x:Config 2=>F (x 0,x 1) := (m.integrable_comp_emb (MeasurableEquiv.measurableEmbedding _)).2 K
  refine ⟨L,(i2 L).trans (J.trans ?_)⟩
  --> ⊢ kk p (q * b / (q + b)) P Q * vol (p + q * b / (q + b)) * vol (q + b) = …
  have w : vol (p+q*b/(q+b))*vol (q+b)=vol (p+q)*vol (p*q/(p+q)+b) := by
    unfold vol; rw [←mul_pow,←mul_pow,←sqrt_mul (by positivity),←sqrt_mul (by positivity),ee,ef]; congr 2; /-> ⊢ π / ((p * q + b * (p + q)) / (q + b)) * (π / (q + b)) = π / (p + q) * (π / ((p * q + b * (p + q)) / (p + q))) -/ field_simp
  have k : kk p (q*b/(q+b)) P Q=exp (-b*(p*q/(p+q)*ds P Q)/(p*q/(p+q)+b)) := by
    rw [kk,ee,ef]; congr 1; /-> ⊢ -(p * (q * b / (q + b)) / ((p * q + b * (p + q)) / (q + b))) * ds P Q = -b * (p * q / (p + q) * ds P Q) / ((p * q + b * (p + q)) / (p + q)) -/ field_simp
  rw [mul_assoc,w,k,vole hb,tri]; /-> ⊢ rexp (-b * (p * q / (p + q) * ds P Q) / (p * q / (p + q) + b)) * (vol (p + q) * (√π ^ 3 / ((p * q / (p + q) + b) * √(p * q / (p + q) + b)))) = vol (p + q) * √π ^ 3 * (rexp (-b * (p * q / (p + q) * ds P Q) / (p * q / (p + q) + b)) / ((p * q / (p + q) + b) * √(p * q / (p + q) + b))) -/ ring
def HI (f : Config 2 → ℝ) (v : ℝ) := Integrable f ∧ ∫ x,f x=v
lemma HI.sum {n} {f : ℕ → Config 2 → ℝ} {v : ℕ → ℝ} (h : ∀ i<n,HI (f i) (v i)) : HI (fun x=>∑ i∈range n,f i x) (∑ i∈range n,v i) :=
  have k := fun i hi=>(h i (mem_range.1 hi)).1
  ⟨integrable_finsetSum _ k,(integral_finsetSum _ k).trans (sc fun i hi=>(h i hi).2)⟩
lemma HI.mul {f v} (h : HI f v) (c) : HI (fun x=>c*f x) (c*v) := ⟨h.1.const_mul c,by rw [integral_const_mul,h.2]⟩
lemma HI.cg {f g v w} (h : HI f v) (a : ∀ x,f x=g x) (b : v=w) : HI g w := by rwa [←funext a,←b]
def orb (a : ℕ) := uF (261+a)
lemma tAe (B : Ba.Facts) (h : Tw.Facts) (hn : nP≤150) (hm : oM≤150) {a b c d} (ha : a<oM) (hb : b<oM) (hc : c<oM) (hd : d<oM) :
    HI (fun x=>AA ‖x 0-x 1‖*(orb a (x 0)*(orb b (x 0)*(orb c (x 1)*orb d (x 1))))) (t4 (ix c d) (ix a b)) := by
  obtain ⟨n,z,p,q⟩ := h.2.2.1
  --> n : nP ≤ oN;  z : ∀ a < oM, ∀ i < oN, ou (261 + a) i = 0 ∨ i < nP;  p : ∀ i < nP, 1e-2 < oa i
  --> q : ∀ t < an + 1, -1e-2 < ab t
  have o (a) (ha : a<oM) (x) : orb a x=∑ i∈range nP,ou (261+a) i*bf i x := by
    rw [orb,uF,lca]; refine (sum_subset (range_mono n) fun i hi k=>?_).symm
    --> i : ℕ;  hi : i ∈ range oN;  k : i ∉ range nP  ⊢ ou (261 + a) i * bf i x = 0
    rw [(z a ha i (mem_range.1 hi)).resolve_right (by simpa using k),zero_mul]
  have E (i) (hi : i<nP) (j) (hj : j<nP) (k) (hk : k<nP) (l) (hl : l<nP) : HI (fun x=>AA ‖x 0-x 1‖*((bf i (x 0)*bf j (x 0))*(bf k (x 1)*bf l (x 1)))) (er tI oa ox i j k l) := by
    have u : 0.02<oa i+oa j := by linarith [p i hi,p j hj]
    have v : 0.02<oa k+oa l := by linarith [p k hk,p l hl]
    have u0 : 0<oa i+oa j := by linarith
    have v0 : 0<oa k+oa l := by linarith
    have w : 0.01<(oa i+oa j)*(oa k+oa l)/((oa i+oa j)+(oa k+oa l)) := by rw [lt_div_iff₀ (add_pos u0 v0)]; /-> ⊢ 1e-2 * (oa i + oa j + (oa k + oa l)) < (oa i + oa j) * (oa k + oa l) -/ nlinarith
    refine ((HI.sum (n:=an+1) fun t ht=>HI.mul (pg2 (b:=ab t) u0 v0 (by linarith [q t ht]) (ce (oa i) (oa j) (ox i) (ox j)) (ce (oa k) (oa l) (ox k) (ox l))) (ad t)).mul (kk (oa i) (oa j) (ox i) (ox j)*kk (oa k) (oa l) (ox k) (ox l))).cg (fun x=>?_) ?_
    --> x : Config 2
    --> ⊢ kk (oa i) (oa j) (ox i) (ox j) * kk (oa k) (oa l) (ox k) (ox l) * ∑ i_1 ∈ range (an + 1), ad i_1 * (rexp (-ab i_1 * ‖x 0 - x 1‖ ^ 2) * (gs (oa i + oa j) (ce (oa i) (oa j) (ox i) (ox j)) (x 0) * gs (oa k + oa l) (ce (oa k) (oa l) (ox k) (ox l)) (x 1))) = …
    · simp only [bf,gm u0,gm v0,AA,Af,sum_mul,mul_sum]; /-> ⊢ ∑ i_1 ∈ range (an + 1), … * (ad i_1 * …) = ∑ i_1 ∈ range (an + 1), ad i_1 * rexp (-ab i_1 * ‖x 0 - x 1‖ ^ 2) * (kk (oa i) (oa j) (ox i) (ox j) * gs (oa i + oa j) (ce (oa i) (oa j) (ox i) (ox j)) (x 0) * (kk (oa k) (oa l) (ox k) (ox l) * gs (oa k + oa l) (ce (oa k) (oa l) (ox k) (ox l)) (x 1))) -/ exact sc fun _ _=>by ring
    --> ⊢ kk (oa i) (oa j) (ox i) (ox j) * kk (oa k) (oa l) (ox k) (ox l) * ∑ i_1 ∈ range (an + 1), ad i_1 * (vol (oa i + oa j + (oa k + oa l)) * √π ^ 3 * tri ((oa i + oa j) * (oa k + oa l) / (oa i + oa j + (oa k + oa l)) + ab i_1) (-ab i_1 * ((oa i + oa j) * (oa k + oa l) / (oa i + oa j + (oa k + oa l)) * ds (ce (oa i) (oa j) (ox i) (ox j)) (ce (oa k) (oa l) (ox k) (ox l))))) = er tI oa ox i j k l
    · simp only [er,tI,tb,mul_sum]; /-> ⊢ ∑ i_1 ∈ range (an + 1), … * (ad i_1 * …) = ∑ i_1 ∈ range (an + 1), kk (oa i) (oa j) (ox i) (ox j) * kk (oa k) (oa l) (ox k) (ox l) * (vol (oa i + oa j + (oa k + oa l)) * √π ^ 3 * (ad i_1 * tri ((oa i + oa j) * (oa k + oa l) / (oa i + oa j + (oa k + oa l)) + ab i_1) (-ab i_1 * ((oa i + oa j) * (oa k + oa l) / (oa i + oa j + (oa k + oa l)) * ds (ce (oa i) (oa j) (ox i) (ox j)) (ce (oa k) (oa l) (ox k) (ox l)))))) -/ exact sc fun _ _=>by rw [mul_left_comm (ad _)]
  refine (HI.sum fun i hi=>HI.sum fun j hj=>HI.sum fun k hk=>HI.sum fun l hl=>(E i hi j hj k hk l hl).mul (ou (261+a) i*ou (261+b) j*ou (261+c) k*ou (261+d) l)).cg (fun x=>?_) ?_
  --> x : Config 2
  --> ⊢ ∑ i ∈ range nP, ∑ i_1 ∈ range nP, ∑ i_2 ∈ range nP, ∑ i_3 ∈ range nP, ou (261 + a) i * ou (261 + b) i_1 * ou (261 + c) i_2 * ou (261 + d) i_3 * (AA ‖x 0 - x 1‖ * (bf i (x 0) * bf i_1 (x 0) * (bf i_2 (x 1) * bf i_3 (x 1)))) = …
  · rw [o a ha,sum_mul,mul_sum]; refine sc fun _ _=>?_
    --> x✝ : x✝¹ < nP
    --> ⊢ ∑ i ∈ range nP, ∑ i_1 ∈ range nP, ∑ i_2 ∈ range nP, ou (261 + a) x✝¹ * ou (261 + b) i * ou (261 + c) i_1 * ou (261 + d) i_2 * (AA ‖x 0 - x 1‖ * (bf x✝¹ (x 0) * bf i (x 0) * (bf i_1 (x 1) * bf i_2 (x 1)))) = AA ‖x 0 - x 1‖ * (ou (261 + a) x✝¹ * bf x✝¹ (x 0) * …)
    rw [o b hb,sum_mul]; simp only [mul_sum]; refine sc fun _ _=>?_
    --> x✝² : x✝³ < nP
    --> ⊢ ∑ i ∈ range nP, ∑ i_1 ∈ range nP, ou (261 + a) x✝³ * ou (261 + b) x✝¹ * ou (261 + c) i * ou (261 + d) i_1 * (AA ‖x 0 - x 1‖ * (bf x✝³ (x 0) * bf x✝¹ (x 0) * (bf i (x 1) * bf i_1 (x 1)))) = AA ‖x 0 - x 1‖ * (ou (261 + a) x✝³ * bf x✝³ (x 0) * (ou (261 + b) x✝¹ * bf x✝¹ (x 0) * (orb c (x 1) * orb d (x 1))))
    rw [o c hc,sum_mul,o d hd]; simp only [mul_sum]; /-> ⊢ … = ∑ x_1 ∈ range nP, ∑ i ∈ range nP, AA ‖x 0 - x 1‖ * (ou (261 + a) x✝³ * bf x✝³ (x 0) * (ou (261 + b) x✝¹ * bf x✝¹ (x 0) * (ou (261 + c) x_1 * bf x_1 (x 1) * (ou (261 + d) i * bf i (x 1))))) -/ exact sc fun _ _=>sc fun _ _=>by ring
  --> ⊢ ∑ i ∈ range nP, ∑ i_1 ∈ range nP, ∑ i_2 ∈ range nP, ∑ i_3 ∈ range nP, ou (261 + a) i * ou (261 + b) i_1 * ou (261 + c) i_2 * ou (261 + d) i_3 * er tI oa ox i i_1 i_2 i_3 = t4 (ix c d) (ix a b)
  · refine Eq.trans ?_ (trans B hn (fun a=>ou (261+a)) tI oa ox (fun p q d=>by simp only [tI,add_comm p q,mul_comm p q]) tE (fun _ _=>rfl) (a:=a) (b:=b) (c:=c) (d:=d) (by omega) (by omega) (by omega) (by omega)).symm
    --> ⊢ … = ∑ i ∈ range nP, ∑ j ∈ range nP, ∑ k ∈ range nP, ∑ l ∈ range nP, ou (261 + a) i * ou (261 + b) j * er tI oa ox i j k l * (ou (261 + c) k * ou (261 + d) l)
    exact sc fun _ _=>sc fun _ _=>sc fun _ _=>sc fun _ _=>by ring
lemma WWt (h : Tw.Facts) {N} (i j : Fin N) : Weight fun x:Config N=>WW ‖x i-x j‖ := by
  have : Tempered fun x:Config N=>exp (-ka*‖x i-x j‖^2) := Tempered.exp (by fun_prop) 0 fun x=>by nlinarith [sq_nonneg ‖x i-x j‖,h.1.2.2.2.2.1]
  have k (g : Config N → ℝ) (hg : Tempered g) : Weight fun x:Config N=>1/‖x i-x j‖-kc*g x := by fun_prop
  exact k _ this
lemma baz (B : Ba.Facts) (O : Ob.Facts) (h : Tw.Facts) (hn : nP≤150) (hm : oM≤150) {u : Config 2 → ℝ} (hu : Test u) (c : ℕ → ℝ) :
    2*∑ i∈range (oM*oM),c i*(∫ y,orb (i/oM) (y 0)*orb (i%oM) (y 1)*u y)-quad (oM*oM) tA c≤∫ y,WW ‖y 0-y 1‖*u y^2 := by
  have d {i} (hi : i<oM*oM) : i/oM<oM ∧ i%oM<oM := ⟨Nat.div_lt_of_lt_mul hi,Nat.mod_lt _ (Nat.pos_of_ne_zero fun z=>by simp [z] at hi)⟩
  let g (y : Config 2) := ∑ i∈range (oM*oM),c i*orb (i/oM) (y 0)*orb (i%oM) (y 1)
  have a : HI (fun y=>AA ‖y 0-y 1‖*(g y*g y)) (quad (oM*oM) tA c) :=
    (HI.sum fun i hi=>HI.sum fun j hj=>(tAe B h hn hm (d hi).1 (d hj).1 (d hi).2 (d hj).2).mul (c i*c j)).cg (fun y=>by
      --> y : Config 2
      --> ⊢ ∑ i ∈ range (oM * oM), ∑ i_1 ∈ range (oM * oM), c i * c i_1 * (AA ‖y 0 - y 1‖ * (orb (i / oM) (y 0) * (orb (i_1 / oM) (y 0) * (orb (i % oM) (y 1) * orb (i_1 % oM) (y 1))))) = AA ‖y 0 - y 1‖ * (g y * g y)
      simp only [g]; rw [sum_mul_sum]; simp only [mul_sum]; exact sc fun _ _=>sc fun _ _=>by ring) (sc fun _ _=>sc fun _ _=>by unfold tA; /-> x✝³ : ℕ;  x✝² : x✝³ < oM * oM;  x✝¹ : ℕ;  x✝ : x✝¹ < oM * oM  ⊢ c x✝³ * c x✝¹ * t4 (ix (x✝³ % oM) (x✝¹ % oM)) (ix (x✝³ / oM) (x✝¹ / oM)) = c x✝³ * t4 (ix (x✝³ % oM) (x✝¹ % oM)) (ix (x✝³ / oM) (x✝¹ / oM)) * c x✝¹ -/ ring)
  have b : HI (fun y=>2*(g y*u y)) (2*∑ i∈range (oM*oM),c i*(∫ y,orb (i/oM) (y 0)*orb (i%oM) (y 1)*u y)) := by
    have k (f g : Space → ℝ) (hf : Trial f) (hg : Trial g) : HI (fun y=>f (y 0)*g (y 1)*u y) _ := ⟨by fun_prop,rfl⟩
    --> k : ∀ (f g : Space → ℝ), Trial f → Trial g → HI (fun y => f (y 0) * g (y 1) * u y) (∫ (x : Config 2), (fun y => f (y 0) * g (y 1) * u y) x)
    refine HI.mul ((HI.sum (n:=oM*oM) fun i _=>(k (orb (i/oM)) (orb (i%oM)) (uFT O _) (uFT O _)).mul (c i)).cg (fun y=>?_) rfl) 2
    --> y : Config 2
    --> ⊢ ∑ i ∈ range (oM * oM), c i * (orb (i / oM) (y 0) * orb (i % oM) (y 1) * u y) = g y * u y
    simp only [g,sum_mul,mul_assoc]
  have k (w : Config 2 → ℝ) (hw : Weight w) : Integrable fun y=>w y*u y^2 := by fun_prop
  rw [←a.2,←b.2,←integral_sub b.1 a.1]
  --> ⊢ ∫ (a : Config 2), 2 * (g a * u a) - AA ‖a 0 - a 1‖ * (g a * g a) ≤ ∫ (y : Config 2), WW ‖y 0 - y 1‖ * u y ^ 2
  refine integral_mono_ae (b.1.sub a.1) (k _ (WWt h 0 1)) ?_
  --> ⊢ (fun a => 2 * (g a * u a) - AA ‖a 0 - a 1‖ * (g a * g a)) ≤ᵐ[volume] fun y => WW ‖y 0 - y 1‖ * u y ^ 2
  filter_upwards [ae_distinct] with y hy
  --> y : Config 2;  hy : ∀ (i j : Fin 2), i ≠ j → y i ≠ y j
  --> ⊢ 2 * (g y * u y) - AA ‖y 0 - y 1‖ * (g y * g y) ≤ WW ‖y 0 - y 1‖ * u y ^ 2
  obtain ⟨p,q⟩ := AW h (norm_pos_iff.2 (sub_ne_zero.2 (hy 0 1 (by decide))))
  --> p : 0 < AA ‖y 0 - y 1‖;  q : 1 ≤ AA ‖y 0 - y 1‖ * WW ‖y 0 - y 1‖
  refine le_of_mul_le_mul_left ?_ p
  --> ⊢ AA ‖y 0 - y 1‖ * (2 * (g y * u y) - AA ‖y 0 - y 1‖ * (g y * g y)) ≤ AA ‖y 0 - y 1‖ * (WW ‖y 0 - y 1‖ * u y ^ 2)
  linarith [sq_nonneg (AA ‖y 0-y 1‖*g y-u y),mul_le_mul_of_nonneg_left q (sq_nonneg (u y))]
end W
end
end

-- Module Sd
def Sd.Facts : Prop :=
  (((0 : ℝ) ≤ (Numerics.«zl»)) ∧ (((0 : ℝ) ≤ (Numerics.«zv»)) ∧ ((Numerics.psd (Numerics.«oM») fun «a» «b» : ℕ => (Numerics.«zC» «a» «b»)) ∧ ((∀ «a» : ℕ, «a» < (Numerics.«oM») → (∀ «b» : ℕ, «b» < (Numerics.«oM») → ((Numerics.«zC» «a» «b») = (Numerics.«zC» «b» «a»)))) ∧ … (the rest restates the numerics in Lean)
section

end

-- Module S2
section
noncomputable section
set_option autoImplicit false
namespace W
open QM Numerics Finset Real
def rot (x : ℕ → ℝ) (i : ℕ) := ba i*x i+x (sw i)
lemma blk {n} {A X : ℕ → ℕ → ℝ} {e : ℝ} (he : 0<e) (h : psd n fun i j=>A i j-1/4*∑ k∈range n,A i k*∑ l∈range n,X k l*A j l-e*dl i j) (z : ℕ → ℝ) : ∃ c : ℕ → ℝ,quad n X z/4≤2*∑ i∈range n,c i*z i-quad n A c := by
  have H (c : ℕ → ℝ) (z : ℕ → ℝ) (hz : ∀ k<n,∑ i∈range n,c i*A i k=z k) : quad n A c=∑ i∈range n,c i*z i ∧ quad n X z/4+e*∑ i∈range n,c i^2≤quad n A c := by
    constructor
    --> ⊢ quad n A c = ∑ i ∈ range n, c i * z i
    · rw [quad,sum_comm]; /-> ⊢ ∑ y ∈ range n, ∑ x ∈ range n, c x * A x y * c y = ∑ i ∈ range n, c i * z i -/ exact sc fun k hk=>by rw [←sum_mul,hz k hk,mul_comm]
    --> ⊢ quad n X z / 4 + e * ∑ i ∈ range n, c i ^ 2 ≤ quad n A c
    have p := quad_nonneg h c
    --> p : 0 ≤ quad n (fun i j => A i j - 1 / 4 * ∑ k ∈ range n, A i k * ∑ l ∈ range n, X k l * A j l - e * dl i j) c
    have q : quad n X z=quad n (fun i j=>∑ k∈range n,A i k*∑ l∈range n,X k l*A j l) c := by
      trans quad n X fun k=>∑ i∈range n,c i*A i k
      --> ⊢ quad n X z = quad n X fun k => ∑ i ∈ range n, c i * A i k
      · exact sc fun i hi=>sc fun j hj=>by simp only [hz i hi,hz j hj]
      --> ⊢ (quad n X fun k => ∑ i ∈ range n, c i * A i k) = …
      · rw [quad_conj]; /-> ⊢ ∑ a ∈ range n, ∑ b ∈ range n, (c a * ∑ i ∈ range n, ∑ j ∈ range n, A a i * X i j * A b j) * c b = … -/ simp only [quad,mul_sum,mul_assoc]
    rw [quad_sub,quad_sub,quad_mul,quad_mul,←q] at p
    --> p : 0 ≤ quad n A c - 1 / 4 * quad n X z - e * quad n dl c
    have : quad n dl c=∑ i∈range n,c i^2 := by unfold dl; /-> ⊢ quad n (fun i j => if i = j then 1 else 0) c = ∑ i ∈ range n, c i ^ 2 -/ simpa using quad_diagonal (n:=n) (fun _=>1) c
    rw [this] at p; /-> p : 0 ≤ quad n A c - 1 / 4 * quad n X z - e * ∑ i ∈ range n, c i ^ 2 -/ linarith
  let M : Matrix (Fin n) (Fin n) ℝ := .of fun k i=>A i k
  let ex (v : Fin n → ℝ) (i : ℕ) := if h : i<n then v ⟨i,h⟩ else 0
  have E (v k) (hk : k<n) : ∑ i∈range n,ex v i*A i k=M.mulVecLin v ⟨k,hk⟩ := by simp [sum_range,ex,M,Matrix.mulVec,dotProduct,mul_comm]
  have I : Function.Injective M.mulVecLin := (injective_iff_map_eq_zero _).2 fun v hv=>by
    --> v : Fin n → ℝ;  hv : M.mulVecLin v = 0  ⊢ v = 0
    obtain ⟨a,b⟩ := H (ex v) 0 fun k hk=>by rw [E v k hk,hv]; /-> k : ℕ;  hk : k < n  ⊢ 0 ⟨k, hk⟩ = 0 k -/ rfl
    --> a : quad n A (ex v) = ∑ i ∈ range n, ex v i * 0 i
    --> b : quad n X 0 / 4 + e * ∑ i ∈ range n, ex v i ^ 2 ≤ quad n A (ex v)
    rw [a] at b; simp [quad,sum_range,ex] at b
    --> b : e * ∑ x, v x ^ 2 ≤ 0
    ext i
    --> i : Fin n  ⊢ v i = 0 i
    have := single_le_sum (f:=fun i=>v i^2) (fun _ _=>sq_nonneg _) (mem_univ i)
    --> this : v i ^ 2 ≤ ∑ x, v x ^ 2
    have : v i^2≤0 := by nlinarith
    simpa using this
  obtain ⟨v,hv⟩ := LinearMap.surjective_of_injective I fun i=>z i
  --> v : Fin n → ℝ;  hv : M.mulVecLin v = fun i => z ↑i
  obtain ⟨a,b⟩ := H (ex v) z fun k hk=>by rw [E v k hk,hv]
  --> a : quad n A (ex v) = ∑ i ∈ range n, ex v i * z i
  --> b : quad n X z / 4 + e * ∑ i ∈ range n, ex v i ^ 2 ≤ quad n A (ex v)
  have : 0≤e*∑ i∈range n,ex v i^2 := by positivity
  exact ⟨ex v,by linarith⟩
set_option maxHeartbeats 400000 in
lemma inv (h : Sd.Facts) (y : ℕ → ℝ) : ∃ c : ℕ → ℝ,quad bN fX y≤2*∑ i∈range bN,c i*y i-quad bN tA c := by
  obtain ⟨-,-,s,b,da,dx,P,-⟩ := h
  --> s : ∀ i < bN, sw i < bN ∧ sw (sw i) = i ∧ bb i < 4 ∧ bp i < bs (bb i) ∧ be (bb i) (bp i) = i
  --> b : ∀ b < 4, ∀ k < bs b, be b k < bN ∧ bb (be b k) = b ∧ bp (be b k) = k
  --> da : ∀ i < bN, ∑ j ∈ range bN, (|dA i j| + |dA j i|) / 2 ≤ 2 * dA i i
  --> dx : ∀ i < bN, ∑ j ∈ range bN, (|dX i j| + |dX j i|) / 2 ≤ 2 * dX i i
  --> P : ∀ b < 4, psd (bs b) fun i j => bA b i j - 1 / 4 * ∑ k ∈ range (bs b), bA b i k * bY b j k - 1e-10 * dl i j
  have ad (x y : ℕ → ℝ) : ∑ i∈range bN,rot x i*y i=∑ i∈range bN,x i*rot y i := by
    simp only [rot,add_mul,mul_add,sum_add_distrib]; congr 1
    --> ⊢ ∑ x_1 ∈ range bN, ba x_1 * x x_1 * y x_1 = ∑ x_1 ∈ range bN, x x_1 * (ba x_1 * y x_1)
    · exact sc fun _ _=>by ring
    --> ⊢ ∑ x_1 ∈ range bN, x (sw x_1) * y x_1 = ∑ x_1 ∈ range bN, x x_1 * y (sw x_1)
    · apply sum_nbij' sw sw <;> intro i hi <;> have z := s i (mem_range.1 hi) <;> simp only [mem_range,z.1,z.2.1]
  have qr (A : ℕ → ℕ → ℝ) (x) : quad bN (fun i j=>rot (fun i=>rot (A i) j) i) x=quad bN A (rot x) := by
    trans ∑ i∈range bN,x i*rot (fun i=>∑ j∈range bN,rot (A i) j*x j) i
    --> ⊢ … = ∑ i ∈ range bN, x i * rot (fun i => ∑ j ∈ range bN, rot (A i) j * x j) i
    · refine sc fun i _=>?_; simp only [rot,mul_sum,←sum_add_distrib]; /-> i : ℕ;  x✝ : i < bN  ⊢ ∑ j ∈ range bN, x i * (ba i * (ba j * A i j + A i (sw j)) + (ba j * A (sw i) j + A (sw i) (sw j))) * x j = ∑ i_1 ∈ range bN, x i * (ba i * ((ba i_1 * A i i_1 + A i (sw i_1)) * x i_1) + (ba i_1 * A (sw i) i_1 + A (sw i) (sw i_1)) * x i_1) -/ exact sc fun _ _=>by ring
    --> ⊢ ∑ i ∈ range bN, x i * rot (fun i => ∑ j ∈ range bN, rot (A i) j * x j) i = quad bN A (rot x)
    · rw [←ad]; refine sc fun i _=>?_; rw [ad]; /-> i : ℕ;  x✝ : i < bN  ⊢ rot x i * ∑ i_1 ∈ range bN, A i i_1 * rot x i_1 = ∑ j ∈ range bN, rot x i * A i j * rot x j -/ simp only [mul_sum,mul_assoc]
  have rr (i) (hi : i<bN) : rot (rot y) i=2*y i := by
    simp only [rot,ba,(s i hi).2.1]
    --> ⊢ (if sw i < i then 1 else if i < sw i then -1 else √2 - 1) * ((if sw i < i then 1 else if i < sw i then -1 else √2 - 1) * y i + y (sw i)) + ((if i < sw i then 1 else if sw i < i then -1 else √2 - 1) * y (sw i) + y i) = 2 * y i
    rcases lt_trichotomy (sw i) i with l|l|l
    --> l : sw i < i
    · simp [l,l.not_gt]; /-> ⊢ y i + y i = 2 * y i -/ ring
    --> l : sw i = i
    · simp [l]; /-> ⊢ (√2 - 1) * ((√2 - 1) * y i + y i) + ((√2 - 1) * y i + y i) = 2 * y i -/ linear_combination y i*sq_sqrt (zero_le_two (α:=ℝ))
    --> l : i < sw i
    · simp [l,l.not_gt]; /-> ⊢ -y (sw i) + y i + (y (sw i) + y i) = 2 * y i -/ ring
  have sp (f : ℕ → ℝ) : ∑ i∈range bN,f i=∑ t∈range 4,∑ k∈range (bs t),f (be t k) := by
    rw [sum_sigma']; apply sum_nbij' (fun i=>(⟨bb i,bp i⟩:Σ _:ℕ,ℕ)) (fun p=>be p.1 p.2) <;> intro i hi <;> simp only [mem_sigma,mem_range] at hi <;> skip
    --> i : ℕ;  hi : i < bN  ⊢ ⟨bb i, bp i⟩ ∈ (range 4).sigma fun t => range (bs t)
    · simp [(s i hi).2.2]
    --> i : (_ : ℕ) × ℕ;  hi : i.fst < 4 ∧ i.snd < bs i.fst  ⊢ be i.fst i.snd ∈ range bN
    · simp [b _ hi.1 _ hi.2]
    --> i : ℕ;  hi : i < bN  ⊢ be ⟨bb i, bp i⟩.fst ⟨bb i, bp i⟩.snd = i
    · exact (s i hi).2.2.2.2
    --> i : (_ : ℕ) × ℕ;  hi : i.fst < 4 ∧ i.snd < bs i.fst  ⊢ ⟨bb (be i.fst i.snd), bp (be i.fst i.snd)⟩ = i
    · simp [b _ hi.1 _ hi.2]
    --> i : ℕ;  hi : i < bN  ⊢ f i = f (be ⟨bb i, bp i⟩.fst ⟨bb i, bp i⟩.snd)
    · simp only [(s i hi).2.2.2.2]
  have bd (A : ℕ → ℕ → ℝ) (e : ℝ) (p : psd bN fun i j=>e*dl i j-if bb i=bb j then 0 else A i j) (x) : quad bN A x≤∑ t∈range 4,quad (bs t) (fun i j=>A (be t i) (be t j)+e*dl i j) fun k=>x (be t k) := by
    refine (quad_le (B:=fun i j=>if bb i=bb j then A i j+e*dl i j else 0) (psd_congr p fun i _ j _=>?_) x).trans_eq ?_
    --> i : ℕ;  x✝¹ : i < bN;  j : ℕ;  x✝ : j < bN
    --> ⊢ (e * dl i j - if bb i = bb j then 0 else A i j) = (if bb i = bb j then A i j + e * dl i j else 0) - A i j
    · by_cases q : bb i=bb j; /-> q : bb i = bb j -/ simp [q]
      --> q : ¬bb i = bb j
      have : i≠j := fun z=>q (by rw [z])
      simp [q,dl,this]
    --> ⊢ quad bN (fun i j => if bb i = bb j then A i j + e * dl i j else 0) x = …
    rw [quad,sp]; refine sc fun t ht=>sc fun i hi=>?_
    --> t : ℕ;  ht : t < 4;  i : ℕ;  hi : i < bs t
    --> ⊢ ∑ j ∈ range bN, (x (be t i) * if bb (be t i) = bb j then A (be t i) j + e * dl (be t i) j else 0) * x j = ∑ j ∈ range (bs t), (fun k => x (be t k)) i * … i j * (fun k => x (be t k)) j
    rw [sp,sum_eq_single_of_mem t (mem_range.2 ht)]
    --> ⊢ ∑ k ∈ range (bs t), (x (be t i) * if bb (be t i) = bb (be t k) then A (be t i) (be t k) + e * dl (be t i) (be t k) else 0) * x (be t k) = …
    · refine sc fun j hj=>?_
      --> j : ℕ;  hj : j < bs t
      --> ⊢ (x (be t i) * if bb (be t i) = bb (be t j) then A (be t i) (be t j) + e * dl (be t i) (be t j) else 0) * x (be t j) = …
      have : be t i=be t j ↔ i=j := ⟨fun z=>by simpa [b t ht i hi,b t ht j hj] using congrArg bp z,fun z=>by rw [z]⟩
      simp [b t ht i hi,b t ht j hj,dl,this]
    --> ⊢ ∀ b ∈ range 4, b ≠ t → ∑ k ∈ range (bs b), (x (be t i) * if bb (be t i) = bb (be b k) then A (be t i) (be b k) + e * dl (be t i) (be b k) else 0) * x (be b k) = 0
    · exact fun u hu n=>sum_eq_zero fun j hj=>by simp [b t ht i hi,b u (mem_range.1 hu) j (mem_range.1 hj),n.symm]
  have C (t) (ht : t<4) := blk (e:=0.0000000001) (A:=bA t) (X:=bX t) (by norm_num) (psd_congr (P t ht) fun i hi j hj=>by rw [sc (g:=fun k=>bA t i k*∑ l∈range (bs t),bX t k l*bA t j l) fun k hk=>by rw [bY,if_pos ⟨hj,hk⟩]]) fun k=>rot y (be t k)
  --> C : ∀ t < 4, ∃ c, (quad (bs t) (bX t) fun k => rot y (be t k)) / 4 ≤ 2 * ∑ i ∈ range (bs t), c i * rot y (be t i) - quad (bs t) (bA t) c
  choose! c hc using C
  --> c : ℕ → ℕ → ℝ
  --> hc : ∀ t < 4, (quad (bs t) (bX t) fun k => rot y (be t k)) / 4 ≤ 2 * ∑ i ∈ range (bs t), c t i * rot y (be t i) - quad (bs t) (bA t) (c t)
  let v (i) := c (bb i) (bp i)
  have ve (t) (ht : t<4) (k) (hk : k<bs t) : v (be t k)=c t k := by simp [v,b t ht k hk]
  use rot v
  --> ⊢ quad bN fX y ≤ 2 * ∑ i ∈ range bN, rot v i * y i - quad bN tA (rot v)
  have A : quad bN tA (rot v)≤∑ t∈range 4,quad (bs t) (bA t) (c t) := by
    rw [←qr]; /-> ⊢ quad bN (fun i j => rot (fun i => rot (tA i) j) i) v ≤ ∑ t ∈ range 4, quad (bs t) (bA t) (c t) -/ exact (bd rA 0.00000001 (psd_of_dominant (A:=dA) da) v).trans_eq (sc fun t ht=>sc fun i hi=>sc fun j hj=>by simp only [ve t ht i hi,ve t ht j hj,bA])
  have X : quad bN fX (rot (rot y))≤∑ t∈range 4,quad (bs t) (bX t) fun k=>rot y (be t k) := by
    rw [←qr]; /-> ⊢ quad bN (fun i j => rot (fun i => rot (fX i) j) i) (rot y) ≤ … -/ exact bd rX 0.00000001 (psd_of_dominant (A:=dX) dx) _
  have e : quad bN fX (rot (rot y))=4*quad bN fX y := by simp only [quad,mul_sum]; /-> ⊢ ∑ i ∈ range bN, ∑ j ∈ range bN, rot (rot y) i * fX i j * rot (rot y) j = ∑ x ∈ range bN, ∑ i ∈ range bN, 4 * (y x * fX x i * y i) -/ exact sc fun i hi=>sc fun j hj=>by rw [rr i hi,rr j hj]; /-> i : ℕ;  hi : i < bN;  j : ℕ;  hj : j < bN  ⊢ 2 * y i * fX i j * (2 * y j) = 4 * (y i * fX i j * y j) -/ ring
  have f : ∑ i∈range bN,rot v i*y i=∑ t∈range 4,∑ k∈range (bs t),c t k*rot y (be t k) := by rw [ad,sp]; /-> ⊢ ∑ t ∈ range 4, ∑ k ∈ range (bs t), v (be t k) * rot y (be t k) = … -/ exact sc fun t ht=>sc fun k hk=>by rw [ve t ht k hk]
  have := sum_le_sum fun t ht=>hc t (mem_range.1 ht)
  --> this : ∑ i ∈ range 4, (quad (bs i) (bX i) fun k => rot y (be i k)) / 4 ≤ ∑ i ∈ range 4, (2 * ∑ i_1 ∈ range (bs i), c i i_1 * rot y (be i i_1) - quad (bs i) (bA i) (c i))
  rw [←sum_div,sum_sub_distrib,←mul_sum] at this; /-> this : (∑ i ∈ range 4, quad (bs i) (bX i) fun k => rot y (be i k)) / 4 ≤ 2 * ∑ i ∈ range 4, … - ∑ x ∈ range 4, quad (bs x) (bA x) (c x) -/ linarith
def S2 (f : ℕ → ℕ → ℝ) := ∑ p∈range oM,∑ q∈range oM,f p q
def S4 (f : ℕ → ℕ → ℕ → ℕ → ℝ) := ∑ p∈range oM,∑ q∈range oM,∑ r∈range oM,∑ s∈range oM,f p q r s
lemma s12 (f) : S4 f=S4 fun p q r s=>f q p r s := sum_comm
lemma s23 (f) : S4 f=S4 fun p q r s=>f p r q s := sc fun _ _=>sum_comm
lemma s34 (f) : S4 f=S4 fun p q r s=>f p q s r := sc fun _ _=>sc fun _ _=>sum_comm
lemma flat (f : ℕ → ℕ → ℕ → ℕ → ℝ) : ∑ i∈range (oM*oM),∑ j∈range (oM*oM),f (i/oM) (i%oM) (j/oM) (j%oM)=S4 f :=
  (sc fun i _=>sum_range_div_mod oM oM (f _ _)).trans (sum_range_div_mod oM oM fun p q=>S2 (f p q))
lemma zpos (t) (v : ℕ → ℕ → Fock) : 0≤S4 fun p q r s=>zZ t p q r s*inner ℝ (v p q) (v r s) := by
  let L (b i k) := if i<zn b then zL (zo b+i*zr b+k) else 0
  have K (b i j) : zK b (max i j) (min i j)=∑ k∈range (zr b),L b i k*L b j k := by
    wlog l : j≤ i generalizing i j
    --> this : ∀ (i j : ℕ), j ≤ i → zK b (max i j) (min i j) = ∑ k ∈ range (zr b), L b i k * L b j k
    --> l : ¬j ≤ i
    · rw [max_comm,min_comm,this j i (by omega)]; /-> ⊢ ∑ k ∈ range (zr b), L b j k * L b i k = ∑ k ∈ range (zr b), L b i k * L b j k -/ simp only [mul_comm]
    --> l : j ≤ i
    by_cases a : i<zn b
    --> a : i < zn b
    · simp [zK,L,l,a,l.trans_lt a]
    --> a : ¬i < zn b
    · simp [zK,L,l,a]
  let F (u p q k) := if zp p q%2=u then zs t p q*L (2*t+u) (zi t p q) k else 0
  have E (p q r s) : zZ t p q r s=∑ k∈range (zr (2*t+0)),F 0 p q k*F 0 r s k+∑ k∈range (zr (2*t+1)),F 1 p q k*F 1 r s k := by
    rcases Nat.mod_two_eq_zero_or_one (zp p q) with a|a <;> rcases Nat.mod_two_eq_zero_or_one (zp r s) with b|b <;> simp [zZ,F,a,b,K,mul_sum] <;> exact sc fun _ _=>by ring
  have := Fock.sum_inner_nonneg (psd_add (psd_gram (oM*oM) (range (zr (2*t+0))) fun i=>F 0 (i/oM) (i%oM)) (psd_gram (oM*oM) (range (zr (2*t+1))) fun i=>F 1 (i/oM) (i%oM))) fun i=>v (i/oM) (i%oM)
  --> this : 0 ≤ ∑ i ∈ range (oM * oM), ∑ j ∈ range (oM * oM), (∑ a ∈ range (zr (2 * t + 0)), F 0 (i / oM) (i % oM) a * F 0 (j / oM) (j % oM) a + ∑ a ∈ range (zr (2 * t + 1)), F 1 (i / oM) (i % oM) a * F 1 (j / oM) (j % oM) a) * inner ℝ (v (i / oM) (i % oM)) (v (j / oM) (j % oM))
  simp only [←E] at this
  --> this : 0 ≤ ∑ x ∈ range (oM * oM), ∑ x_1 ∈ range (oM * oM), zZ t (x / oM) (x % oM) (x_1 / oM) (x_1 % oM) * inner ℝ (v (x / oM) (x % oM)) (v (x_1 / oM) (x_1 % oM))
  exact this.trans_eq (flat fun p q r s=>zZ t p q r s*inner ℝ (v p q) (v r s))
section
variable (m : SpinOrbitals (·%2) (spinCount 6 3))
def g1 (p q : ℕ) := ∑ a∈range 2,m.γ (2*p+a) (2*q+a)
def D2 (p q r s : ℕ) := ∑ a∈range 2,∑ b∈range 2,m.Γ (2*p+a) (2*q+b) (2*r+a) (2*s+b)
lemma dd (p q) : SpinOrbitals.δ (2*p) (2*q)=dl p q ∧ SpinOrbitals.δ (2*p+1) (2*q+1)=dl p q ∧ SpinOrbitals.δ (2*p) (2*q+1)=0 ∧ SpinOrbitals.δ (2*p+1) (2*q)=0 := by
  simp [SpinOrbitals.δ,dl]; omega
lemma r2 (f : ℕ → ℝ) : ∑ i∈range 2,f i=f 0+f 1 := by simp [sum_range_succ]
lemma SR (p q r s) : m.Γ p q r s= -m.Γ p q s r := by unfold SpinOrbitals.Γ; /-> ⊢ inner ℝ ((m.a q) ((m.a p) m.Ψ)) ((m.a s) ((m.a r) m.Ψ)) = -inner ℝ ((m.a q) ((m.a p) m.Ψ)) ((m.a r) ((m.a s) m.Ψ)) -/ rw [m.aa s r,inner_neg_right]
lemma cG : 0≤S4 fun p q r s=>zZ 0 p q r s*(dl q s*g1 m p r+D2 m p s q r) := by
  convert zpos 0 (fun p q=>m.c (2*q) (m.a (2*p) m.Ψ)+m.c (2*q+1) (m.a (2*p+1) m.Ψ)) using 6 with p q r s
  --> p q r s : ℕ
  --> ⊢ … = zZ 0 p q r s * inner ℝ ((m.c (2 * q)) ((m.a (2 * p)) m.Ψ) + (m.c (2 * q + 1)) ((m.a (2 * p + 1)) m.Ψ)) ((m.c (2 * s)) ((m.a (2 * r)) m.Ψ) + (m.c (2 * s + 1)) ((m.a (2 * r + 1)) m.Ψ))
  congr 1
  --> ⊢ dl q s * g1 m p r + D2 m p s q r = …
  simp only [inner_add_left,inner_add_right,m.G,dd,g1,D2,r2,add_zero]
  linarith [SR m (2*p) (2*s) (2*q) (2*r),SR m (2*p+1) (2*s) (2*q+1) (2*r),SR m (2*p) (2*s+1) (2*q) (2*r+1),SR m (2*p+1) (2*s+1) (2*q+1) (2*r+1)]
lemma cT : 0≤S4 fun p q r s=>zZ 1 p q r s*(3*dl q s*g1 m p r-D2 m p s q r-2*D2 m p s r q) := by
  have a := zpos 1 (fun p q=>m.c (2*q) (m.a (2*p) m.Ψ)-m.c (2*q+1) (m.a (2*p+1) m.Ψ))
  --> a : 0 ≤ S4 fun p q r s => zZ 1 p q r s * inner ℝ ((m.c (2 * q)) ((m.a (2 * p)) m.Ψ) - (m.c (2 * q + 1)) ((m.a (2 * p + 1)) m.Ψ)) ((m.c (2 * s)) ((m.a (2 * r)) m.Ψ) - (m.c (2 * s + 1)) ((m.a (2 * r + 1)) m.Ψ))
  have b := add_nonneg (zpos 1 fun p q=>m.c (2*q+1) (m.a (2*p) m.Ψ)) (zpos 1 fun p q=>m.c (2*q) (m.a (2*p+1) m.Ψ))
  --> b : 0 ≤ (S4 fun p q r s => zZ 1 p q r s * inner ℝ ((m.c (2 * q + 1)) ((m.a (2 * p)) m.Ψ)) ((m.c (2 * s + 1)) ((m.a (2 * r)) m.Ψ))) + S4 fun p q r s => zZ 1 p q r s * inner ℝ ((m.c (2 * q)) ((m.a (2 * p + 1)) m.Ψ)) ((m.c (2 * s)) ((m.a (2 * r + 1)) m.Ψ))
  refine (add_nonneg a (add_nonneg b b)).trans_eq ?_
  simp only [S4,←sum_add_distrib]; refine sc fun p _=>sc fun q _=>sc fun r _=>sc fun s _=>?_
  --> p : ℕ;  x✝³ : p < oM;  q : ℕ;  x✝² : q < oM;  r : ℕ;  x✝¹ : r < oM;  s : ℕ;  x✝ : s < oM  ⊢ (long)
  simp only [←mul_add]; congr 1
  simp only [inner_sub_left,inner_sub_right,m.G,dd,g1,D2,r2,add_zero]
  linarith [SR m (2*p) (2*s) (2*q) (2*r),SR m (2*p+1) (2*s) (2*q+1) (2*r),SR m (2*p) (2*s+1) (2*q) (2*r+1),SR m (2*p+1) (2*s+1) (2*q+1) (2*r+1)]
lemma cQ : 0≤S4 fun p q r s=>zQ p q r s*(4*dl p r*dl q s-2*dl p s*dl q r-2*dl p r*g1 m q s-2*dl q s*g1 m p r+dl p s*g1 m q r+dl q r*g1 m p s+D2 m p q r s) := by
  have H (a b) := add_nonneg (zpos 2 fun p q=>m.c (2*p+a) (m.c (2*q+b) m.Ψ)) (zpos 3 fun p q=>m.c (2*p+a) (m.c (2*q+b) m.Ψ))
  --> H : ∀ (a b : ℕ), 0 ≤ (S4 fun p q r s => zZ 2 p q r s * inner ℝ ((m.c (2 * p + a)) ((m.c (2 * q + b)) m.Ψ)) ((m.c (2 * r + a)) ((m.c (2 * s + b)) m.Ψ))) + S4 fun p q r s => zZ 3 p q r s * inner ℝ ((m.c (2 * p + a)) ((m.c (2 * q + b)) m.Ψ)) ((m.c (2 * r + a)) ((m.c (2 * s + b)) m.Ψ))
  refine (add_nonneg (add_nonneg (H 0 0) (H 0 1)) (add_nonneg (H 1 0) (H 1 1))).trans_eq ?_
  simp only [S4,←sum_add_distrib]; refine sc fun p _=>sc fun q _=>sc fun r _=>sc fun s _=>?_
  --> p : ℕ;  x✝³ : p < oM;  q : ℕ;  x✝² : q < oM;  r : ℕ;  x✝¹ : r < oM;  s : ℕ;  x✝ : s < oM  ⊢ (long)
  have Q (p q r s) := (real_inner_comm _ _).trans (m.Q p q r s)
  --> Q : ∀ (p q r s : ℕ), inner ℝ ((m.c r) ((m.c s) m.Ψ)) ((m.c p) ((m.c q) m.Ψ)) = SpinOrbitals.δ p r * SpinOrbitals.δ q s - SpinOrbitals.δ p s * SpinOrbitals.δ q r - SpinOrbitals.δ p r * m.γ s q - SpinOrbitals.δ q s * m.γ r p + SpinOrbitals.δ p s * m.γ r q + SpinOrbitals.δ q r * m.γ s p + m.Γ r s p q
  --> ⊢ (long)
  have c (a b) : dl a b=dl b a := by simp [dl,eq_comm]
  simp only [Q,dd,g1,D2,r2,add_zero,zQ,c r p,c r q,c s p,c s q]; ring
lemma simg (a : ℕ) (f : ℕ → ℝ) : ∑ r∈(range oM).image (2*·+a),f r=∑ r∈range oM,f (2*r+a) := sum_image fun _ _ _ _ h=>by simpa using h
lemma simm {a} (h : a<2) : ∀ r∈(range oM).image (2*·+a),r%2=a := forall_mem_image.2 fun _ _=>by omega
lemma cC : psd oM fun p q=>5*g1 m p q-∑ r∈range oM,D2 m p r q r := by
  have H (a b) (h : b<2) := m.psd_contraction b (simm h) oM (2*·+a)
  --> H : ∀ (a b : ℕ), b < 2 → psd oM fun i j => (↑(spinCount 6 3 b) - SpinOrbitals.δ ((2 * j + a) % 2) b) * m.γ (2 * i + a) (2 * j + a) - ∑ r ∈ image (fun x => 2 * x + b) (range oM), m.Γ (2 * i + a) r (2 * j + a) r
  refine psd_congr (psd_add (psd_add (H 0 0 (by omega)) (H 0 1 (by omega))) (psd_add (H 1 0 (by omega)) (H 1 1 (by omega)))) fun p _ q _=>?_
  --> p : ℕ;  x✝¹ : p < oM;  q : ℕ;  x✝ : q < oM  ⊢ (long)
  simp only [simg]; simp [g1,D2,r2,spinCount,SpinOrbitals.δ,sum_add_distrib]; ring
lemma cTr : ∑ p∈range oM,g1 m p p≤6 := by
  have a := m.trace_le 0 (simm (by omega)); have b := m.trace_le 1 (simm (by omega))
  --> a : ∑ r ∈ image (fun x => 2 * x + 0) (range oM), m.γ r r ≤ ↑(spinCount 6 3 0)
  --> b : ∑ r ∈ image (fun x => 2 * x + 1) (range oM), m.γ r r ≤ ↑(spinCount 6 3 1)
  rw [simg] at a b; simp [g1,r2,spinCount,sum_add_distrib] at a b ⊢; /-> a : ∑ x ∈ range oM, m.γ (2 * x) (2 * x) ≤ 3;  b : ∑ r ∈ range oM, m.γ (2 * r + 1) (2 * r + 1) ≤ 3  ⊢ ∑ x ∈ range oM, m.γ (2 * x) (2 * x) + ∑ x ∈ range oM, m.γ (2 * x + 1) (2 * x + 1) ≤ 6 -/ linarith
def Nn (n : ℕ) (k : ℝ) (v : Fock) := ∑ p∈range n,m.c p (m.a p v)-k • v
lemma integ (n) : ∀ (k : ℤ) v,0≤ inner ℝ (Nn m n k v) (Nn m n (k+1) v) := by
  induction n with
  | zero =>
    --> ⊢ ∀ (k : ℤ) (v : Fock), 0 ≤ inner ℝ (Nn m 0 (↑k) v) (Nn m 0 (↑k + 1) v)
    intro k v
    --> k : ℤ;  v : Fock
    have : 0≤(k+1)*k := by rcases le_or_gt 0 k with h|h <;> nlinarith
    simp only [Nn,sum_range_zero,zero_sub,inner_neg_neg,real_inner_smul_left,real_inner_smul_right]
    --> ⊢ 0 ≤ (↑k + 1) * (↑k * inner ℝ v v)
    have q : (0:ℝ)≤(k+1)*k := by exact_mod_cast this
    linarith [mul_nonneg q (real_inner_self_nonneg (x:=v))]
  | succ n ih =>
    --> ih : ∀ (k : ℤ) (v : Fock), 0 ≤ inner ℝ (Nn m n (↑k) v) (Nn m n (↑k + 1) v)
    --> ⊢ ∀ (k : ℤ) (v : Fock), 0 ≤ inner ℝ (Nn m (n + 1) (↑k) v) (Nn m (n + 1) (↑k + 1) v)
    intro k v
    --> k : ℤ;  v : Fock
    have ac (u) : m.a n (m.c n u)=u-m.c n (m.a n u) := by simp [m.ac,SpinOrbitals.δ]
    have z (u : Fock) (h : u= -u) : u=0 := by
      have : (2:ℝ) • u=0 := by rw [two_smul]; /-> ⊢ u + u = 0 -/ exact eq_neg_iff_add_eq_zero.1 h
      exact (smul_eq_zero.1 this).resolve_left two_ne_zero
    have A (k : ℝ) : m.a n (Nn m (n+1) k v)=Nn m n (k-1) (m.a n v) := by
      have : ∀ p∈range n,m.a n (m.c p (m.a p v))=m.c p (m.a p (m.a n v)) := fun p hp=>by rw [m.ac,m.aa n p]; /-> p : ℕ;  hp : p ∈ range n  ⊢ SpinOrbitals.δ n p • (m.a p) v - (m.c p) (-(m.a p) ((m.a n) v)) = (m.c p) ((m.a p) ((m.a n) v)) -/ simp [SpinOrbitals.δ,(mem_range.1 hp).ne']
      simp only [Nn,sum_range_succ,map_sub,map_add,map_sum,map_smul,sum_congr rfl this,ac,z _ (m.aa n n v),map_zero]; /-> ⊢ ∑ x ∈ range n, (m.c x) ((m.a x) ((m.a n) v)) + ((m.a n) v - 0) - k • (m.a n) v = ∑ x ∈ range n, (m.c x) ((m.a x) ((m.a n) v)) - (k - 1) • (m.a n) v -/ module
    have C (k : ℝ) : m.c n (Nn m (n+1) k v)=Nn m n k (m.c n v) := by
      have : ∀ p∈range n,m.c n (m.c p (m.a p v))=m.c p (m.a p (m.c n v)) := fun p hp=>by rw [m.ac,m.cc n p]; /-> p : ℕ;  hp : p ∈ range n  ⊢ -(m.c p) ((m.c n) ((m.a p) v)) = (m.c p) (SpinOrbitals.δ p n • v - (m.c n) ((m.a p) v)) -/ simp [SpinOrbitals.δ,(mem_range.1 hp).ne]
      simp only [Nn,sum_range_succ,map_sub,map_add,map_sum,map_smul,sum_congr rfl this,z _ (m.cc n n _),add_zero]
    have S (u w : Fock) : inner ℝ u w=inner ℝ (m.c n u) (m.c n w)+inner ℝ (m.a n u) (m.a n w) := by rw [m.inner_c]; /-> ⊢ inner ℝ u w = SpinOrbitals.δ n n * inner ℝ u w - inner ℝ ((m.a n) u) ((m.a n) w) + inner ℝ ((m.a n) u) ((m.a n) w) -/ simp [SpinOrbitals.δ]
    rw [S,A,A,C,C]; /-> ⊢ 0 ≤ inner ℝ (Nn m n (↑k) ((m.c n) v)) (Nn m n (↑k + 1) ((m.c n) v)) + inner ℝ (Nn m n (↑k - 1) ((m.a n) v)) (Nn m n (↑k + 1 - 1) ((m.a n) v)) -/ exact add_nonneg (ih k _) (by simpa using ih (k-1) (m.a n v))
lemma cI : 0≤30-10*∑ p∈range oM,g1 m p p+S2 fun p q=>D2 m p q p q := by
  have H := integ m (2*oM) 5 m.Ψ
  --> H : 0 ≤ inner ℝ (Nn m (2 * oM) (↑5) m.Ψ) (Nn m (2 * oM) (↑5 + 1) m.Ψ)
  have e (n) (f : ℕ → ℝ) : ∑ p∈range (2*n),f p=∑ p∈range n,(f (2*p)+f (2*p+1)) := by
    induction n with
    --> ⊢ ∑ p ∈ range (2 * 0), f p = ∑ p ∈ range 0, (f (2 * p) + f (2 * p + 1))
    | zero => simp
    --> ih : ∑ p ∈ range (2 * n), f p = ∑ p ∈ range n, (f (2 * p) + f (2 * p + 1))
    --> ⊢ ∑ p ∈ range (2 * (n + 1)), f p = ∑ p ∈ range (n + 1), (f (2 * p) + f (2 * p + 1))
    | succ n ih => rw [Nat.mul_succ]; /-> ⊢ ∑ p ∈ range (2 * n + 2), f p = ∑ p ∈ range (n + 1), (f (2 * p) + f (2 * p + 1)) -/ simp only [sum_range_succ,ih,add_assoc]
  have a (p) : inner ℝ (m.c p (m.a p m.Ψ)) m.Ψ=m.γ p p := m.adjoint ..
  have b (p) := (real_inner_comm _ _).trans (a p)
  --> b : ∀ (p : ℕ), inner ℝ m.Ψ ((m.c p) ((m.a p) m.Ψ)) = m.γ p p
  have c (p q) : inner ℝ (m.c q (m.a q m.Ψ)) (m.c p (m.a p m.Ψ))=(if p=q then m.γ p p else 0)+m.Γ p q p q := by rw [real_inner_comm,m.G,SR m p q q p]; /-> ⊢ SpinOrbitals.δ p q * m.γ p q - -m.Γ p q p q = (if p = q then m.γ p p else 0) + m.Γ p q p q -/ simp +contextual [SpinOrbitals.δ]
  simp only [Nn,inner_sub_right,inner_sum,real_inner_smul_right] at H
  --> H : 0 ≤ ∑ i ∈ range (2 * oM), inner ℝ (∑ p ∈ range (2 * oM), (m.c p) ((m.a p) m.Ψ) - ↑5 • m.Ψ) ((m.c i) ((m.a i) m.Ψ)) - (↑5 + 1) * inner ℝ (∑ p ∈ range (2 * oM), (m.c p) ((m.a p) m.Ψ) - ↑5 • m.Ψ) m.Ψ
  simp only [inner_sub_left,sum_inner,real_inner_smul_left,a,b,c,m.normal,sum_add_distrib,sum_sub_distrib,sum_ite_eq,sum_ite_mem,inter_self,←mul_sum] at H
  --> H : 0 ≤ ∑ x ∈ range (2 * oM), m.γ x x + ∑ x ∈ range (2 * oM), ∑ x_1 ∈ range (2 * oM), m.Γ x x_1 x x_1 - ↑5 * ∑ x ∈ range (2 * oM), m.γ x x - (↑5 + 1) * (∑ x ∈ range (2 * oM), m.γ x x - ↑5 * 1)
  simp only [e,sum_add_distrib,S2,g1,D2,r2,add_zero] at H ⊢; push_cast at H; linarith
lemma cH (h : psd oM zH) : 0≤S2 fun p q=>zH p q*(2*dl p q-g1 m p q) := by
  refine (add_nonneg (Fock.sum_inner_nonneg h fun p=>m.c (2*p) m.Ψ) (Fock.sum_inner_nonneg h fun p=>m.c (2*p+1) m.Ψ)).trans_eq ?_
  --> ⊢ ∑ i ∈ range oM, ∑ j ∈ range oM, zH i j * inner ℝ ((m.c (2 * i)) m.Ψ) ((m.c (2 * j)) m.Ψ) + ∑ i ∈ range oM, ∑ j ∈ range oM, zH i j * inner ℝ ((m.c (2 * i + 1)) m.Ψ) ((m.c (2 * j + 1)) m.Ψ) = …
  simp only [←sum_add_distrib]; refine sc fun p _=>sc fun q _=>?_
  --> p : ℕ;  x✝¹ : p < oM;  q : ℕ;  x✝ : q < oM
  --> ⊢ zH p q * inner ℝ ((m.c (2 * p)) m.Ψ) ((m.c (2 * q)) m.Ψ) + zH p q * inner ℝ ((m.c (2 * p + 1)) m.Ψ) ((m.c (2 * q + 1)) m.Ψ) = (fun p q => zH p q * (2 * dl p q - g1 m p q)) p q
  have this (p q : ℕ) : inner ℝ (m.a q m.Ψ) (m.a p m.Ψ)=m.γ p q := real_inner_comm _ _
  simp only [m.inner_c,dd,m.normal,this,g1,r2,add_zero]; /-> ⊢ zH p q * (dl p q * 1 - m.γ (2 * p) (2 * q)) + zH p q * (dl p q * 1 - m.γ (2 * p + 1) (2 * q + 1)) = zH p q * (2 * dl p q - (m.γ (2 * p) (2 * q) + m.γ (2 * p + 1) (2 * q + 1))) -/ ring
lemma sdp (h : Sd.Facts) : -z0≤S2 (fun p q=>ohs p q*g1 m p q)+S4 fun p q r s=>zX p q r s*D2 m p q r s := by
  obtain ⟨l,v,c,cs,hh,o⟩ := h.1
  --> l : 0 ≤ zl;  v : 0 ≤ zv;  c : psd oM fun a b => zC a b;  cs : ∀ a < oM, ∀ b < oM, zC a b = zC b a
  --> hh : psd oM fun a b => zH a b;  o : psd oM fun a b => ohs a b - z1 a b
  have I := mul_nonneg l (cI m); have N := mul_le_mul_of_nonneg_left (cTr m) v
  --> I : 0 ≤ zl * (30 - 10 * ∑ p ∈ range oM, g1 m p p + S2 fun p q => D2 m p q p q)
  --> N : zv * ∑ p ∈ range oM, g1 m p p ≤ zv * 6
  have C := psd_trace (cC m) c cs; have H := cH m hh; have G := cG m; have T := cT m; have Q := cQ m
  --> C : 0 ≤ ∑ i ∈ range oM, ∑ j ∈ range oM, (5 * g1 m i j - ∑ r ∈ range oM, D2 m i r j r) * zC i j
  --> H : 0 ≤ S2 fun p q => zH p q * (2 * dl p q - g1 m p q)
  --> G : 0 ≤ S4 fun p q r s => zZ 0 p q r s * (dl q s * g1 m p r + D2 m p s q r)
  --> T : 0 ≤ S4 fun p q r s => zZ 1 p q r s * (3 * dl q s * g1 m p r - D2 m p s q r - 2 * D2 m p s r q)
  --> Q : 0 ≤ S4 fun p q r s => zQ p q r s * (4 * dl p r * dl q s - 2 * dl p s * dl q r - 2 * dl p r * g1 m q s - 2 * dl q s * g1 m p r + dl p s * g1 m q r + dl q r * g1 m p s + D2 m p q r s)
  have O : 0≤S2 fun p q=>(ohs p q-z1 p q)*g1 m p q := by
    simpa only [S2,g1,r2,add_zero,mul_add,sum_add_distrib,SpinOrbitals.γ] using add_nonneg (Fock.sum_inner_nonneg o fun p=>m.a (2*p) m.Ψ) (Fock.sum_inner_nonneg o fun p=>m.a (2*p+1) m.Ψ)
  generalize g1 m=g at *; generalize D2 m=D at *
  --> g : ℕ → ℕ → ℝ;  N : zv * ∑ p ∈ range oM, g p p ≤ zv * 6
  --> H : 0 ≤ S2 fun p q => zH p q * (2 * dl p q - g p q);  O : 0 ≤ S2 fun p q => (ohs p q - z1 p q) * g p q
  --> D : ℕ → ℕ → ℕ → ℕ → ℝ;  I : 0 ≤ zl * (30 - 10 * ∑ p ∈ range oM, g p p + S2 fun p q => D p q p q)
  --> C : 0 ≤ ∑ i ∈ range oM, ∑ j ∈ range oM, (5 * g i j - ∑ r ∈ range oM, D i r j r) * zC i j
  --> G : 0 ≤ S4 fun p q r s => zZ 0 p q r s * (dl q s * g p r + D p s q r)
  --> T : 0 ≤ S4 fun p q r s => zZ 1 p q r s * (3 * dl q s * g p r - D p s q r - 2 * D p s r q)
  --> Q : 0 ≤ S4 fun p q r s => zQ p q r s * (… - 2 * dl p r * g q s - 2 * dl q s * g p r + dl p s * g q r + dl q r * g p s + D p q r s)
  --> ⊢ -z0 ≤ (S2 fun p q => ohs p q * g p q) + S4 fun p q r s => zX p q r s * D p q r s
  have p1 (t) : S4 (fun p q r s=>zZ t p q r s*D p s q r)=S4 fun p q r s=>zZ t p r s q*D p q r s := by rw [s34,s23]
  have p0 := p1 0; replace p1 := p1 1
  --> p0 : (S4 fun p q r s => zZ 0 p q r s * D p s q r) = S4 fun p q r s => zZ 0 p r s q * D p q r s
  --> p1 : (S4 fun p q r s => zZ 1 p q r s * D p s q r) = S4 fun p q r s => zZ 1 p r s q * D p q r s
  have p2 : S4 (fun p q r s=>zZ 1 p q r s*D p s r q)=S4 fun p q r s=>zZ 1 p s r q*D p q r s := by rw [s34,s23,s34]
  have x (f : ℕ → ℕ → ℕ → ℝ) : ∑ a∈range oM,∑ k∈range oM,∑ b∈range oM,f a b k*g a b=∑ a∈range oM,∑ b∈range oM,∑ k∈range oM,f a b k*g a b := sc fun _ _=>sum_comm
  have y (f) := sum_comm.trans (x f)
  --> y : ∀ (f : ℕ → ℕ → ℕ → ℝ), ∑ x ∈ range oM, ∑ y ∈ range oM, ∑ b ∈ range oM, f y b x * g y b = ∑ a ∈ range oM, ∑ b ∈ range oM, ∑ k ∈ range oM, f a b k * g a b
  have x0 := x fun a b k=>zZ 0 a k b k
  --> x0 : ∑ a ∈ range oM, ∑ k ∈ range oM, ∑ b ∈ range oM, zZ 0 a k b k * g a b = ∑ a ∈ range oM, ∑ b ∈ range oM, ∑ k ∈ range oM, zZ 0 a k b k * g a b
  have x1 := x fun a b k=>zZ 1 a k b k
  --> x1 : ∑ a ∈ range oM, ∑ k ∈ range oM, ∑ b ∈ range oM, zZ 1 a k b k * g a b = ∑ a ∈ range oM, ∑ b ∈ range oM, ∑ k ∈ range oM, zZ 1 a k b k * g a b
  have x2 := x fun a b k=>zQ a k b k
  --> x2 : ∑ a ∈ range oM, ∑ k ∈ range oM, ∑ b ∈ range oM, zQ a k b k * g a b = ∑ a ∈ range oM, ∑ b ∈ range oM, ∑ k ∈ range oM, zQ a k b k * g a b
  have x3 := x fun a b k=>zQ a k k b
  --> x3 : ∑ a ∈ range oM, ∑ k ∈ range oM, ∑ b ∈ range oM, zQ a k k b * g a b = ∑ a ∈ range oM, ∑ b ∈ range oM, ∑ k ∈ range oM, zQ a k k b * g a b
  have x4 := y fun a b k=>zQ k a k b
  --> x4 : ∑ x ∈ range oM, ∑ y ∈ range oM, ∑ b ∈ range oM, zQ x y x b * g y b = ∑ a ∈ range oM, ∑ b ∈ range oM, ∑ k ∈ range oM, zQ k a k b * g a b
  have x5 := y fun a b k=>zQ k a b k
  --> x5 : ∑ x ∈ range oM, ∑ y ∈ range oM, ∑ b ∈ range oM, zQ x y b x * g y b = ∑ a ∈ range oM, ∑ b ∈ range oM, ∑ k ∈ range oM, zQ k a b k * g a b
  have d (i j : Fin oM) : dl i j=if i=j then 1 else 0 := by simp [dl,Fin.ext_iff]
  have x6 : ∑ a∈range oM,∑ k∈range oM,∑ b∈range oM,zC a b*D a k b k=∑ a∈range oM,∑ b∈range oM,∑ k∈range oM,zC a b*D a k b k := sc fun _ _=>sum_comm
  simp only [mul_comm _ (zC _ _)] at C
  --> C : 0 ≤ ∑ x ∈ range oM, ∑ x_1 ∈ range oM, zC x x_1 * (5 * g x x_1 - ∑ r ∈ range oM, D x r x_1 r)
  have n (k : ℕ) [k.AtLeastTwo] (a : ℝ) : (no_index (OfNat.ofNat k:ℝ))*a=k • a := (nsmul_eq_mul k a).symm
  simp only [S2,S4,z0,z1,zX,sum_range,d,n,mul_smul_comm,smul_mul_assoc,smul_ite,smul_zero,mul_add,add_mul,mul_sub,sub_mul,sum_mul,mul_sum,sum_add_distrib,sum_sub_distrib,mul_ite,ite_mul,mul_zero,zero_mul,mul_one,one_mul,sum_ite_irrel,sum_const_zero,sum_ite_eq,mem_univ,if_true,←smul_sum] at I N C H G T Q O p0 p1 p2 x0 x1 x2 x3 x4 x5 x6 ⊢
  --> I : 0 ≤ zl * 30 - 10 • ∑ i, zl * g ↑i ↑i + ∑ x, ∑ i, zl * D ↑x ↑i ↑x ↑i
  --> N : ∑ i, zv * g ↑i ↑i ≤ zv * 6
  --> C : 0 ≤ 5 • ∑ i, ∑ i_1, zC ↑i ↑i_1 * g ↑i ↑i_1 - ∑ i, ∑ i_1, ∑ i_2, zC ↑i ↑i_1 * D ↑i ↑i_2 ↑i_1 ↑i_2
  --> H : 0 ≤ 2 • ∑ x, zH ↑x ↑x - ∑ i, ∑ i_1, zH ↑i ↑i_1 * g ↑i ↑i_1
  --> G : 0 ≤ ∑ i, ∑ x, ∑ x_1, zZ 0 ↑i ↑x ↑x_1 ↑x * g ↑i ↑x_1 + ∑ i, ∑ i_1, ∑ i_2, ∑ i_3, zZ 0 ↑i ↑i_1 ↑i_2 ↑i_3 * D ↑i ↑i_3 ↑i_1 ↑i_2
  --> T : 0 ≤ 3 • ∑ i, ∑ x, ∑ x_1, zZ 1 ↑i ↑x ↑x_1 ↑x * g ↑i ↑x_1 - ∑ i, ∑ i_1, ∑ i_2, ∑ i_3, zZ 1 ↑i ↑i_1 ↑i_2 ↑i_3 * D ↑i ↑i_3 ↑i_1 ↑i_2 - 2 • ∑ i, ∑ i_1, ∑ i_2, ∑ i_3, zZ 1 ↑i ↑i_1 ↑i_2 ↑i_3 * D ↑i ↑i_3 ↑i_2 ↑i_1
  --> Q : 0 ≤ 4 • ∑ x, ∑ x_1, zQ ↑x ↑x_1 ↑x ↑x_1 - 2 • ∑ x, ∑ x_1, zQ ↑x ↑x_1 ↑x_1 ↑x - 2 • ∑ x, ∑ x_1, ∑ x_2, zQ ↑x ↑x_1 ↑x ↑x_2 * g ↑x_1 ↑x_2 - 2 • ∑ i, ∑ x, ∑ x_1, zQ ↑i ↑x ↑x_1 ↑x * g ↑i ↑x_1 + ∑ x, ∑ x_1, ∑ x_2, zQ ↑x ↑x_1 ↑x_2 ↑x * g ↑x_1 ↑x_2 + ∑ i, ∑ x, ∑ x_1, zQ ↑i ↑x ↑x ↑x_1 * g ↑i ↑x_1 + ∑ i, ∑ i_1, ∑ i_2, ∑ i_3, zQ ↑i ↑i_1 ↑i_2 ↑i_3 * D ↑i ↑i_1 ↑i_2 ↑i_3
  --> p0 : ∑ i, ∑ i_1, ∑ i_2, ∑ i_3, zZ 0 ↑i ↑i_1 ↑i_2 ↑i_3 * D ↑i ↑i_3 ↑i_1 ↑i_2 = ∑ i, ∑ i_1, ∑ i_2, ∑ i_3, zZ 0 ↑i ↑i_2 ↑i_3 ↑i_1 * D ↑i ↑i_1 ↑i_2 ↑i_3
  --> p1 : ∑ i, ∑ i_1, ∑ i_2, ∑ i_3, zZ 1 ↑i ↑i_1 ↑i_2 ↑i_3 * D ↑i ↑i_3 ↑i_1 ↑i_2 = ∑ i, ∑ i_1, ∑ i_2, ∑ i_3, zZ 1 ↑i ↑i_2 ↑i_3 ↑i_1 * D ↑i ↑i_1 ↑i_2 ↑i_3
  --> p2 : ∑ i, ∑ i_1, ∑ i_2, ∑ i_3, zZ 1 ↑i ↑i_1 ↑i_2 ↑i_3 * D ↑i ↑i_3 ↑i_2 ↑i_1 = ∑ i, ∑ i_1, ∑ i_2, ∑ i_3, zZ 1 ↑i ↑i_3 ↑i_2 ↑i_1 * D ↑i ↑i_1 ↑i_2 ↑i_3
  --> x0 : ∑ i, ∑ i_1, ∑ i_2, zZ 0 ↑i ↑i_1 ↑i_2 ↑i_1 * g ↑i ↑i_2 = ∑ i, ∑ i_1, ∑ i_2, zZ 0 ↑i ↑i_2 ↑i_1 ↑i_2 * g ↑i ↑i_1
  --> x1 : ∑ i, ∑ i_1, ∑ i_2, zZ 1 ↑i ↑i_1 ↑i_2 ↑i_1 * g ↑i ↑i_2 = ∑ i, ∑ i_1, ∑ i_2, zZ 1 ↑i ↑i_2 ↑i_1 ↑i_2 * g ↑i ↑i_1
  --> x2 : ∑ i, ∑ i_1, ∑ i_2, zQ ↑i ↑i_1 ↑i_2 ↑i_1 * g ↑i ↑i_2 = ∑ i, ∑ i_1, ∑ i_2, zQ ↑i ↑i_2 ↑i_1 ↑i_2 * g ↑i ↑i_1
  --> x3 : ∑ i, ∑ i_1, ∑ i_2, zQ ↑i ↑i_1 ↑i_1 ↑i_2 * g ↑i ↑i_2 = ∑ i, ∑ i_1, ∑ i_2, zQ ↑i ↑i_2 ↑i_2 ↑i_1 * g ↑i ↑i_1
  --> x4 : ∑ i, ∑ i_1, ∑ i_2, zQ ↑i ↑i_1 ↑i ↑i_2 * g ↑i_1 ↑i_2 = ∑ i, ∑ i_1, ∑ i_2, zQ ↑i_2 ↑i ↑i_2 ↑i_1 * g ↑i ↑i_1
  --> x5 : ∑ i, ∑ i_1, ∑ i_2, zQ ↑i ↑i_1 ↑i_2 ↑i * g ↑i_1 ↑i_2 = ∑ i, ∑ i_1, ∑ i_2, zQ ↑i_2 ↑i ↑i_1 ↑i_2 * g ↑i ↑i_1
  --> x6 : ∑ i, ∑ i_1, ∑ i_2, zC ↑i ↑i_2 * D ↑i ↑i_1 ↑i_2 ↑i_1 = ∑ i, ∑ i_1, ∑ i_2, zC ↑i ↑i_1 * D ↑i ↑i_2 ↑i_1 ↑i_2
  --> ⊢ (long)
  simp only [nsmul_eq_mul,Nat.cast_ofNat] at I C H G T Q O ⊢
  --> I : 0 ≤ zl * 30 - 10 * ∑ i, zl * g ↑i ↑i + ∑ x, ∑ i, zl * D ↑x ↑i ↑x ↑i
  --> C : 0 ≤ 5 * ∑ i, ∑ i_1, zC ↑i ↑i_1 * g ↑i ↑i_1 - ∑ i, ∑ i_1, ∑ i_2, zC ↑i ↑i_1 * D ↑i ↑i_2 ↑i_1 ↑i_2
  --> H : 0 ≤ 2 * ∑ x, zH ↑x ↑x - ∑ i, ∑ i_1, zH ↑i ↑i_1 * g ↑i ↑i_1;  T : 0 ≤ 3 * … - … - 2 * …
  --> Q : 0 ≤ 4 * ∑ x, ∑ x_1, zQ ↑x ↑x_1 ↑x ↑x_1 - 2 * ∑ x, ∑ x_1, zQ ↑x ↑x_1 ↑x_1 ↑x - 2 * … - 2 * … + … + … + …
  --> ⊢ (long)
  linear_combination I+N+C+H+G+T+Q+O+p0-p1-2*p2+x0+3*x1-2*x2+x3-2*x4+x5+x6
end
end W
end
end

-- Module Lo
section
noncomputable section
set_option autoImplicit false
namespace W
open QM Numerics Finset Real
lemma symY (m) : S4 (fun p q r s=>zX p q r s*D2 m p q r s)=S4 fun p q r s=>zY p q r s*D2 m p q r s := by
  have G (p q r s) : m.Γ p q r s=m.Γ q p s r := by unfold SpinOrbitals.Γ; /-> ⊢ inner ℝ ((m.a q) ((m.a p) m.Ψ)) ((m.a s) ((m.a r) m.Ψ)) = inner ℝ ((m.a p) ((m.a q) m.Ψ)) ((m.a r) ((m.a s) m.Ψ)) -/ rw [m.aa s r,m.aa q p,inner_neg_neg]
  have e : S4 (fun p q r s=>zX p q r s*D2 m p q r s)=S4 fun p q r s=>zX q p s r*D2 m p q r s := by
    rw [s12,s34]; /-> ⊢ (S4 fun p q r s => zX q p s r * D2 m q p s r) = S4 fun p q r s => zX q p s r * D2 m p q r s -/ exact sc fun _ _=>sc fun _ _=>sc fun _ _=>sc fun _ _=>congrArg _ (sum_comm.trans (sc fun _ _=>sc fun _ _=>G ..))
  simp only [S4,zY,div_mul_eq_mul_div,←sum_div,add_mul,sum_add_distrib] at e ⊢; linarith
def rf : Space ≃ₗᵢ[ℝ] Space := LinearIsometryEquiv.piLpCongrRight 2 fun k:Fin 3=>if k=2 then LinearIsometryEquiv.neg ℝ else LinearIsometryEquiv.refl ℝ ℝ
lemma rfa (x : Space) : rf x 0=x 0 ∧ rf x 1=x 1 ∧ rf x 2= -x 2 := ⟨rfl,rfl,rfl⟩
lemma one2 (O : Ob.Facts) (T : Tw.Facts) (S : Sd.Facts) (hz : ∀ a<vn 1,kx a 2=0) {f} (hf : Test f) : oe*(∫ x,f x^2)+quad oM ohs (fun a=>ip (uF (261+a)) f)≤form₁ (fun x=>Vf 3 x-∑ a∈range 3,nZ a*(1/‖x-pt fun k=>0.83*nX a k‖)) f f := by
  have R := similarity₁ rf 0 one_pos
  --> R : ∀ (f : Space → ℝ), ∫ (y : Space), f (1 • rf y + 0) = (∫ (y : Space), f y) / 1 ^ 3 ∧ (Test f → Test fun y => f (1 • rf y + 0)) ∧ ∀ (y : Space), gradSq (fun y => f (1 • rf y + 0)) y = 1 ^ 2 * gradSq f (1 • rf y + 0)
  simp only [one_smul,add_zero,one_pow,div_one,one_mul] at R
  --> R : ∀ (f : Space → ℝ), ∫ (y : Space), f (rf y) = ∫ (y : Space), f y ∧ (Test f → Test fun y => f (rf y)) ∧ ∀ (y : Space), gradSq (fun y => f (rf y)) y = gradSq f (rf y)
  have hg := (R f).2.1 hf
  --> hg : Test fun y => f (rf y)
  have A := one1 O hf; have B := one1 O hg
  --> A : ((oe * ∫ (x : Space), f x ^ 2) + quad oM oh fun a => ip (uF (261 + a)) f) ≤ form₁ (fun x => Vf 3 x - ∑ a ∈ range 3, nZ a * (1 / ‖x - pt fun k => 0.83 * nX a k‖)) f f
  --> B : ((oe * ∫ (x : Space), f (rf x) ^ 2) + quad oM oh fun a => ip (uF (261 + a)) fun y => f (rf y)) ≤ form₁ (fun x => Vf 3 x - ∑ a ∈ range 3, nZ a * (1 / ‖x - pt fun k => 0.83 * nX a k‖)) (fun y => f (rf y)) fun y => f (rf y)
  have V := VT O (s:=3) (by omega)
  --> V : Tempered (Vf 3)
  have rr (x) : rf (rf x)=x := by ext k; /-> k : Fin 3  ⊢ (rf (rf x)).ofLp k = x.ofLp k -/ fin_cases k <;> simp [rfa]
  have o (a) (ha : a<oM) (x) : uF (261+a) x=∑ i∈range nP,ou (261+a) i*bf i x := by
    obtain ⟨n,z,p,q⟩ := T.2.2.1
    --> n : nP ≤ oN;  z : ∀ a < oM, ∀ i < oN, ou (261 + a) i = 0 ∨ i < nP;  p : ∀ i < nP, 1e-2 < oa i
    --> q : ∀ t < an + 1, -1e-2 < ab t
    rw [uF,lca]; refine (sum_subset (range_mono n) fun i hi k=>?_).symm
    --> i : ℕ;  hi : i ∈ range oN;  k : i ∉ range nP  ⊢ ou (261 + a) i * bf i x = 0
    rw [(z a ha i (mem_range.1 hi)).resolve_right (by simpa using k),zero_mul]
  have M := fun i (hi : i∈range nP)=>S.2.2.2.2.2.2.2.1 i (mem_range.1 hi)
  --> M : ∀ i ∈ range nP, mir i < nP ∧ mir (mir i) = i ∧ oa (mir i) = oa i ∧ ox (mir i) 0 = ox i 0 ∧ ox (mir i) 1 = ox i 1 ∧ ox (mir i) 2 = -ox i 2 ∧ ∀ a < oM, ou (261 + a) (mir i) * ps a = ou (261 + a) i
  have o2 (a) (ha : a<oM) (x) : uF (261+a) (rf x)=ps a*uF (261+a) x := by
    rw [o a ha,o a ha,mul_sum]
    --> ⊢ ∑ i ∈ range nP, ou (261 + a) i * bf i (rf x) = ∑ i ∈ range nP, ps a * (ou (261 + a) i * bf i x)
    refine sum_nbij' mir mir (fun i hi=>mem_range.2 (M i hi).1) (fun i hi=>mem_range.2 (M i hi).1) (fun i hi=>(M i hi).2.1) (fun i hi=>(M i hi).2.1) fun i hi=>?_
    --> i : ℕ;  hi : i ∈ range nP
    --> ⊢ ou (261 + a) i * bf i (rf x) = ps a * (ou (261 + a) (mir i) * bf (mir i) x)
    obtain ⟨-,-,b,c,d,e,g⟩ := M i hi
    --> b : oa (mir i) = oa i;  c : ox (mir i) 0 = ox i 0;  d : ox (mir i) 1 = ox i 1
    --> e : ox (mir i) 2 = -ox i 2;  g : ∀ a < oM, ou (261 + a) (mir i) * ps a = ou (261 + a) i
    have : bf i (rf x)=bf (mir i) x := by
      unfold bf gs; rw [b]; congr 2; simp [ns,pt,rfa,c,d,e]; /-> ⊢ (-x.ofLp 2 - ox i 2) ^ 2 = (x.ofLp 2 + ox i 2) ^ 2 -/ ring
    rw [this,←g a ha]; /-> ⊢ ou (261 + a) (mir i) * ps a * bf (mir i) x = ps a * (ou (261 + a) (mir i) * bf (mir i) x) -/ ring
  have o3 (a) (ha : a<oM) : ip (uF (261+a)) (fun x=>f (rf x))=ps a*ip (uF (261+a)) f := by
    unfold ip; rw [←(R fun x=>uF (261+a) x*f (rf x)).1]; /-> ⊢ ∫ (y : Space), uF (261 + a) (rf y) * f (rf (rf y)) = ps a * ∫ (x : Space), uF (261 + a) x * f x -/ simp only [rr,o2 a ha,mul_assoc,integral_const_mul]
  have q : quad oM oh (fun a=>ip (uF (261+a)) f)+quad oM oh (fun a=>ip (uF (261+a)) fun x=>f (rf x))=2*quad oM ohs (fun a=>ip (uF (261+a)) f) := by
    simp only [quad,mul_sum,←sum_add_distrib]; /-> ⊢ ∑ x ∈ range oM, ∑ x_1 ∈ range oM, (ip (uF (261 + x)) f * oh x x_1 * ip (uF (261 + x_1)) f + (ip (uF (261 + x)) fun x => f (rf x)) * oh x x_1 * ip (uF (261 + x_1)) fun x => f (rf x)) = ∑ x ∈ range oM, ∑ i ∈ range oM, 2 * (ip (uF (261 + x)) f * ohs x i * ip (uF (261 + i)) f) -/ exact sc fun a ha=>sc fun b hb=>by rw [o3 a ha,o3 b hb,ohs]; /-> a : ℕ;  ha : a < oM;  b : ℕ;  hb : b < oM  ⊢ ip (uF (261 + a)) f * oh a b * ip (uF (261 + b)) f + ps a * ip (uF (261 + a)) f * oh a b * (ps b * ip (uF (261 + b)) f) = 2 * (ip (uF (261 + a)) f * ((oh a b + ps a * ps b * oh a b) / 2) * ip (uF (261 + b)) f) -/ ring
  have F (v : Space → ℝ) (w : Weight v) (e : ∀ x,v (rf x)=v x) : form₁ v (fun x=>f (rf x)) (fun x=>f (rf x))=form₁ v f f := by
    rw [form₁_self w hf.trial,form₁_self w hg.trial,←(R fun x=>v x*f x^2).1]; /-> ⊢ (∫ (x : Space), gradSq (fun y => f (rf y)) x) / 2 + ∫ (x : Space), v x * f (rf x) ^ 2 = (∫ (x : Space), gradSq f x) / 2 + ∫ (y : Space), v (rf y) * f (rf y) ^ 2 -/ simp only [(R f).2.2,(R (gradSq f)).1,e]
  rw [(R fun x=>f x^2).1,F _ (by fun_prop)] at B
  --> B : ((oe * ∫ (y : Space), f y ^ 2) + …) ≤ form₁ … f f
  · linarith only [A,B,q]
  --> B : ((oe * ∫ (y : Space), f y ^ 2) + …) ≤ …
  --> ⊢ ∀ (x : Space), Vf 3 (rf x) - ∑ a ∈ range 3, nZ a * (1 / ‖rf x - pt fun k => 0.83 * nX a k‖) = …
  intro x; refine congrArg₂ _ (sc fun t ht=>?_) (sc fun a _=>?_)
  --> x : Space;  t : ℕ;  ht : t < Vn 3
  --> ⊢ Vc 3 t * gs (Va 3 t) (Vx 3 t) (rf x) = Vc 3 t * gs (Va 3 t) (Vx 3 t) x
  · simp [gs,ns,pt,rfa,Vx,hz t ht]
  --> x : Space;  a : ℕ;  x✝ : a < 3
  --> ⊢ nZ a * (1 / ‖rf x - pt fun k => 0.83 * nX a k‖) = nZ a * (1 / ‖x - pt fun k => 0.83 * nX a k‖)
  · have : nX a 2=0 := by simp [nX]
    simp [EuclideanSpace.norm_eq,Fin.sum_univ_three,pt,rfa,this]
lemma lower (B : Ba.Facts) (O : Ob.Facts) (T : Tw.Facts) (S : Sd.Facts) (hn : nP≤150) (hm : oM≤150) (hz : ∀ a<vn 1,kx a 2=0) : lE≤curve 0.83 := by
  have R := regular_molecule 6 3 (nu 0.83)
  --> R : Regular (molecule 6 3 (nu 0.83))
  rw [curve,dil,R.le_groundEnergy_iff_states]
  --> ⊢ ∀ (ψ : (Fin 6 → Space) → ℝ), (molecule 6 3 (nu 0.83)).IsState ψ → lE ≤ (molecule 6 3 (nu 0.83)).energy ψ
  rintro ψ ⟨s,c,P,N⟩
  --> ψ : (Fin 6 → Space) → ℝ;  s : ContDiff ℝ (↑⊤) ψ;  c : HasCompactSupport ψ
  --> P : (molecule 6 3 (nu 0.83)).Allowed ψ;  N : ∫ (x : Fin 6 → Space), ψ x ^ 2 = 1
  have t : Test ψ := ⟨s,c⟩
  have o (a) : Rapid (orb a) := (uFT O _).rapid
  obtain ⟨m,m1,m2⟩ := exists_spinOrbitals (up:=3) (n:=2*oM) (·%2) (f:=fun p=>orb (p/2)) (by omega) P t.trial.rapid N (fun _ _=>o _) (psd_congr S.2.1 fun p hp q _=>by
    --> p : ℕ;  hp : p < 2 * oM;  q : ℕ;  x✝ : q < 2 * oM
    --> ⊢ dl p q - dl (p % 2) (q % 2) * oF (261 + p / 2) (261 + q / 2) = SpinOrbitals.δ p q - SpinOrbitals.δ (p % 2) (q % 2) * ∫ (y : Space), orb (p / 2) y * orb (q / 2) y
    have : cl (261+p/2)=3 := by unfold cl om; /-> ⊢ (if 261 + p / 2 < 140 then 0 else if 261 + p / 2 < 170 then 1 else if 261 + p / 2 < 261 then 2 else if 261 + p / 2 < 261 + oM then 3 else 4) = 3 -/ split_ifs <;> omega
    rw [←oFe O,this,Q3]; /-> ⊢ dl p q - dl (p % 2) (q % 2) * ip (uF (261 + p / 2)) (uF (261 + q / 2)) = … -/ simp only [dl,SpinOrbitals.δ,ip,orb,Nat.cast_one,Nat.cast_zero])
  --> m : SpinOrbitals (fun x => x % 2) (spinCount 6 3)
  --> m1 : ∀ p < 2 * oM, ∀ q < 2 * oM, p % 2 = q % 2 → m.γ p q = spinRdm₁ 3 ψ (p % 2) (orb (p / 2)) (orb (q / 2))
  --> m2 : ∀ p < 2 * oM, ∀ q < 2 * oM, ∀ r < 2 * oM, ∀ s < 2 * oM, p % 2 = r % 2 → q % 2 = s % 2 → m.Γ p q r s = spinRdm₂ 3 ψ (p % 2) (q % 2) (orb (p / 2)) (orb (q / 2)) (orb (r / 2)) (orb (s / 2))
  have dv (p) {a} (h : a<2) : (2*p+a)/2=p ∧ (2*p+a)%2=a := by omega
  obtain ⟨v,hv⟩ : ∃ v,v=fun x=>Vf 3 x-∑ a∈range 3,nZ a*(1/‖x-pt fun k=>0.83*nX a k‖) := ⟨_,rfl⟩
  have V := VT O (s:=3) (by omega)
  --> V : Tempered (Vf 3)
  have vw : Weight v := by rw [hv]; /-> ⊢ Weight fun x => Vf 3 x - ∑ a ∈ range 3, nZ a * (1 / ‖x - pt fun k => 0.83 * nX a k‖) -/ fun_prop
  have A (a) (ha : a<2) : spinCount 6 3 a*oe+S2 (fun p q=>ohs p q*m.γ (2*p+a) (2*q+a))≤∑ i with spin 3 i=a,((∫ x,gradSqOf i ψ x)/2+∫ x,v (x i)*ψ x^2) := by
    refine le_of_eq_of_le ?_ (lift_spin (e:=oe) (t:=range oM) (M:=fun p q=> -ohs p q) (f:=orb) a (by omega) t vw (fun _ _=>o _) fun u hu=>?_)
    --> ⊢ … = (↑(spinCount 6 3 a) * oe * ∫ (x : Config 6), ψ x ^ 2) - ∑ a_1 ∈ range oM, ∑ b ∈ range oM, -ohs a_1 b * spinRdm₁ 3 ψ a (orb a_1) (orb b)
    · simp only [N,mul_one,neg_mul,sum_neg_distrib,sub_neg_eq_add]
      --> ⊢ … = ↑(spinCount 6 3 a) * oe + ∑ x ∈ range oM, ∑ x_1 ∈ range oM, ohs x x_1 * spinRdm₁ 3 ψ a (orb x) (orb x_1)
      exact congrArg _ (sc fun p hp=>sc fun q hq=>by beta_reduce; rw [m1 _ (by omega) _ (by omega) (by omega)]; /-> p : ℕ;  hp : p < oM;  q : ℕ;  hq : q < oM  ⊢ ohs p q * spinRdm₁ 3 ψ ((2 * p + a) % 2) (orb ((2 * p + a) / 2)) (orb ((2 * q + a) / 2)) = ohs p q * spinRdm₁ 3 ψ a (orb p) (orb q) -/ simp only [dv _ ha])
    --> u : Space → ℝ;  hu : Test u
    --> ⊢ oe * ∫ (y : Space), u y ^ 2 ≤ form₁ v u u + ∑ a ∈ range oM, ∑ b ∈ range oM, -ohs a b * ((∫ (y : Space), orb a y * u y) * ∫ (y : Space), orb b y * u y)
    · have := one2 O T S hz hu
      --> this : ((oe * ∫ (x : Space), u x ^ 2) + quad oM ohs fun a => ip (uF (261 + a)) u) ≤ form₁ (fun x => Vf 3 x - ∑ a ∈ range 3, nZ a * (1 / ‖x - pt fun k => 0.83 * nX a k‖)) u u
      simp only [neg_mul,sum_neg_distrib,le_add_neg_iff_add_le,hv]
      --> ⊢ (oe * ∫ (y : Space), u y ^ 2) + ∑ x ∈ range oM, ∑ x_1 ∈ range oM, ohs x x_1 * ((∫ (y : Space), orb x y * u y) * ∫ (y : Space), orb x_1 y * u y) ≤ form₁ (fun x => Vf 3 x - ∑ a ∈ range 3, nZ a * (1 / ‖x - pt fun k => 0.83 * nX a k‖)) u u
      exact le_of_eq_of_le (congrArg _ (sc fun _ _=>sc fun _ _=>by simp only [ip,orb]; ring)) this
  have C (a) (ha : a<2) (b) (hb : b<2) : 2*S4 (fun p q r s=>zY p q r s*m.Γ (2*p+a) (2*q+b) (2*r+a) (2*s+b))≤∑ i with spin 3 i=a,∑ j with spin 3 j=b ∧ j≠i,∫ x,WW ‖x i-x j‖*ψ x^2 := by
    refine le_of_eq_of_le ?_ (lift_pairs (I:=range (oM*oM)) (M:=fX) (f:=fun i=>orb (i/oM)) (g:=fun i=>orb (i%oM)) a b P t (WWt T 0 1) (fun _ _=>⟨o _,o _⟩) fun u hu _=>?_)
    --> ⊢ … = ∑ a_1 ∈ range (oM * oM), ∑ b_1 ∈ range (oM * oM), fX a_1 b_1 * spinRdm₂ 3 ψ a b (orb (a_1 / oM)) (orb (a_1 % oM)) (orb (b_1 / oM)) (orb (b_1 % oM))
    · have d {i} (hi : i<oM*oM) : i/oM<oM ∧ i%oM<oM := ⟨Nat.div_lt_of_lt_mul hi,Nat.mod_lt _ (Nat.pos_of_ne_zero fun z=>by simp [z] at hi)⟩
      rw [←flat]; simp only [mul_sum]; refine sc fun i hi=>sc fun j hj=>?_
      --> i : ℕ;  hi : i < oM * oM;  j : ℕ;  hj : j < oM * oM
      --> ⊢ 2 * (zY (i / oM) (i % oM) (j / oM) (j % oM) * m.Γ (2 * (i / oM) + a) (2 * (i % oM) + b) (2 * (j / oM) + a) (2 * (j % oM) + b)) = fX i j * spinRdm₂ 3 ψ a b (orb (i / oM)) (orb (i % oM)) (orb (j / oM)) (orb (j % oM))
      have := d hi; have := d hj
      --> this✝ : i / oM < oM ∧ i % oM < oM;  this : j / oM < oM ∧ j % oM < oM
      rw [m2 _ (by omega) _ (by omega) _ (by omega) _ (by omega) (by omega) (by omega)]; /-> ⊢ 2 * (… * spinRdm₂ 3 ψ ((2 * (i / oM) + a) % 2) ((2 * (i % oM) + b) % 2) (orb ((2 * (i / oM) + a) / 2)) (orb ((2 * (i % oM) + b) / 2)) (orb ((2 * (j / oM) + a) / 2)) (orb ((2 * (j % oM) + b) / 2))) = … -/ simp only [dv _ ha,dv _ hb,fX,mul_assoc]
    --> u : (Fin 2 → Space) → ℝ;  hu : Test u;  x✝ : a = b → Pauli 2 u
    --> ⊢ ∑ a ∈ range (oM * oM), ∑ b ∈ range (oM * oM), fX a b * ((∫ (y : Fin 2 → Space), orb (a / oM) (y 0) * orb (a % oM) (y 1) * u y) * ∫ (y : Fin 2 → Space), orb (b / oM) (y 0) * orb (b % oM) (y 1) * u y) ≤ ∫ (y : Config 2), WW ‖y 0 - y 1‖ * u y ^ 2
    · obtain ⟨c,hc⟩ := inv S fun i=>∫ y,orb (i/oM) (y 0)*orb (i%oM) (y 1)*u y
      --> c : ℕ → ℝ
      --> hc : (quad bN fX fun i => ∫ (y : Fin 2 → Space), orb (i / oM) (y 0) * orb (i % oM) (y 1) * u y) ≤ (2 * ∑ i ∈ range bN, c i * ∫ (y : Fin 2 → Space), orb (i / oM) (y 0) * orb (i % oM) (y 1) * u y) - quad bN tA c
      exact le_of_eq_of_le (sc fun _ _=>sc fun _ _=>by beta_reduce; rw [mul_left_comm,←mul_assoc]) (hc.trans (baz B O T hn hm hu c))
  have A2 := add_spins (A 0 (by omega)) (A 1 (by omega))
  --> A2 : (↑(spinCount 6 3 0) * oe + S2 fun p q => ohs p q * m.γ (2 * p + 0) (2 * q + 0)) + (↑(spinCount 6 3 1) * oe + S2 fun p q => ohs p q * m.γ (2 * p + 1) (2 * q + 1)) ≤ ∑ i, ((∫ (x : Config 6), gradSqOf i ψ x) / 2 + ∫ (x : Fin 6 → Space), v (x i) * ψ x ^ 2)
  have C2 := sum_le_sum fun a ha=>sum_le_sum fun b hb=>C a (mem_range.1 ha) b (mem_range.1 hb)
  --> C2 : (∑ i ∈ range 2, ∑ i_1 ∈ range 2, 2 * S4 fun p q r s => zY p q r s * m.Γ (2 * p + i) (2 * q + i_1) (2 * r + i) (2 * s + i_1)) ≤ ∑ i ∈ range 2, ∑ i_1 ∈ range 2, ∑ i with spin 3 i = i, ∑ j with spin 3 j = i_1 ∧ j ≠ i, ∫ (x : Fin 6 → Space), WW ‖x i - x j‖ * ψ x ^ 2
  rw [←sum_pairs_by_spin] at C2
  --> C2 : … ≤ ∑ i, ∑ j < i, ((∫ (x : Fin 6 → Space), WW ‖x i - x j‖ * ψ x ^ 2) + ∫ (x : Fin 6 → Space), WW ‖x j - x i‖ * ψ x ^ 2)
  have sy (i j : Fin 6) : (∫ x,WW ‖x i-x j‖*ψ x^2)+∫ x,WW ‖x j-x i‖*ψ x^2=2*∫ x,WW ‖x i-x j‖*ψ x^2 := by rw [two_mul]; congr 1; /-> ⊢ ∫ (x : Fin 6 → Space), WW ‖x j - x i‖ * ψ x ^ 2 = ∫ (x : Fin 6 → Space), WW ‖x i - x j‖ * ψ x ^ 2 -/ exact ic fun _=>by rw [norm_sub_rev]
  simp only [sy,←mul_sum,r2] at C2
  have pw (x : Config 6) : (nR 0.83-3*kc-lC/2)+∑ i,v (x i)+∑ i,∑ j∈Iio i,WW ‖x i-x j‖≤(molecule 6 3 (nu 0.83)).potential x := by
    have H := ((posKernel_gaussian T.1.2.2.2.2.1.le).const_mul T.1.2.2.2.1).onsager x (range (vn 1)) kq fun a=>pt (kx a)
    --> H : ∑ i, (∑ a ∈ range (vn 1), kq a * (kc * rexp (-ka * ‖x i - pt (kx a)‖ ^ 2)) - kc * rexp (-ka * ‖x i - x i‖ ^ 2) / 2) - (∑ a ∈ range (vn 1), ∑ b ∈ range (vn 1), kq a * (kc * rexp (-ka * ‖pt (kx a) - pt (kx b)‖ ^ 2)) * kq b) / 2 ≤ ∑ i, ∑ j < i, kc * rexp (-ka * ‖x i - x j‖ ^ 2)
    have e (y) : ∑ a∈range (vn 1),kq a*(kc*exp (-ka*‖y-pt (kx a)‖^2))=Vf 3 y := by simp [Vf,Vn,Vc,Va,Vx,gs,pt,mul_assoc]
    have r : nuclearRepulsion (nu 0.83)=nR 0.83 := nuclearRepulsion_nucleiOf
    simp only [e,nds,sub_self,norm_zero,zero_pow two_ne_zero,mul_zero,exp_zero,mul_one,sum_sub_distrib,ds,sum_const,card_univ,Fintype.card_fin,nsmul_eq_mul,Nat.cast_ofNat] at H
    --> H : ∑ x_1, Vf 3 (x x_1) - 6 * (kc / 2) - (∑ x ∈ range (vn 1), ∑ x_1 ∈ range (vn 1), kq x * (kc * rexp (-ka * ∑ k ∈ range 3, (kx x k - kx x_1 k) ^ 2)) * kq x_1) / 2 ≤ …
    simp only [molecule,r]; simp only [coulomb,nu,sum_nucleiOf,hv,WW,sum_sub_distrib,lC,pt,mul_one_div]; linarith only [H]
  have k (w : Config 6 → ℝ) (hw : Weight w) : Integrable fun y=>w y*ψ y^2 := by fun_prop
  have ad (f g : Config 6 → ℝ) (hf : Weight f) (hg : Weight g) : ∫ x,(f x+g x)*ψ x^2=(∫ x,f x*ψ x^2)+∫ x,g x*ψ x^2 := by simp only [add_mul]; /-> ⊢ ∫ (x : Config 6), f x * ψ x ^ 2 + g x * ψ x ^ 2 = … -/ exact integral_add (k f hf) (k g hg)
  have fin (c : ℝ) (f : Fin 6 → Config 6 → ℝ) (g : Fin 6 → Fin 6 → Config 6 → ℝ) (hf : ∀ i,Weight (f i)) (hg : ∀ i j,Weight (g i j)) (h : ∀ x,c+∑ i,f i x+∑ i,∑ j∈Iio i,g i j x≤(molecule 6 3 (nu 0.83)).potential x) : c+(∑ i,∫ x,f i x*ψ x^2)+∑ i,∑ j∈Iio i,∫ x,g i j x*ψ x^2≤∫ x,(molecule 6 3 (nu 0.83)).potential x*ψ x^2 := by
    refine le_of_eq_of_le ?_ (integral_mono (k _ (by fun_prop)) (k _ R.weight) fun x=>mul_le_mul_of_nonneg_right (h x) (sq_nonneg (ψ x)))
    --> ⊢ … = ∫ (x : Fin 6 → Space), (c + ∑ i, f i x + ∑ i, ∑ j < i, g i j x) * ψ x ^ 2
    simp (disch:=fun_prop) only [add_mul,sum_mul,integral_add,integral_finsetSum,integral_const_mul,N,mul_one]
  have F := fin _ (fun i x=>v (x i)) _ (fun i=>by rw [hv]; fun_prop) (WWt T) pw
  --> F : (nR 0.83 - 3 * kc - lC / 2 + ∑ i, ∫ (x : Config 6), v (x i) * ψ x ^ 2) + ∑ i, ∑ j < i, ∫ (x : Config 6), WW ‖x i - x j‖ * ψ x ^ 2 ≤ ∫ (x : Fin 6 → Space), (molecule 6 3 (nu 0.83)).potential x * ψ x ^ 2
  have Z := sdp m S
  --> Z : -z0 ≤ (S2 fun p q => ohs p q * g1 m p q) + S4 fun p q r s => zX p q r s * D2 m p q r s
  rw [symY] at Z
  --> Z : -z0 ≤ (S2 fun p q => ohs p q * g1 m p q) + S4 fun p q r s => zY p q r s * D2 m p q r s
  rw [energy_eq R.weight t.trial]
  --> ⊢ lE ≤ ∑ i, (∫ (x : Config 6), gradSqOf i ψ x) / (2 * (molecule 6 3 (nu 0.83)).mass i) + ∫ (x : Fin 6 → Space), (molecule 6 3 (nu 0.83)).potential x * ψ x ^ 2
  have ma (i) : (molecule 6 3 (nu 0.83)).mass i=1 := rfl
  have n : spinCount 6 3 0=3 ∧ spinCount 6 3 1=3 := ⟨rfl,rfl⟩
  simp only [ma,mul_one,S2,S4,g1,D2,r2,mul_add,sum_add_distrib,n,Nat.cast_ofNat] at Z A2 C2 ⊢
  --> A2 : 3 * oe + ∑ x ∈ range oM, ∑ x_1 ∈ range oM, ohs x x_1 * m.γ (2 * x + 0) (2 * x_1 + 0) + (3 * oe + ∑ x ∈ range oM, ∑ x_1 ∈ range oM, ohs x x_1 * m.γ (2 * x + 1) (2 * x_1 + 1)) ≤ ∑ x, (∫ (x_1 : Config 6), gradSqOf x ψ x_1) / 2 + ∑ x, ∫ (x_1 : Fin 6 → Space), v (x_1 x) * ψ x_1 ^ 2
  --> ⊢ lE ≤ ∑ x, (∫ (x_1 : Config 6), gradSqOf x ψ x_1) / 2 + …
  unfold lE; /-> ⊢ nR 0.83 - 3 * kc - lC / 2 + 6 * oe - z0 ≤ … -/ linarith only [Z,A2,C2,F]
end W
end
end

-- Module Main
def Main.Facts : Prop :=
  (((Numerics.«un») ≤ (150 : ℕ)) ∧ (((Numerics.«nP») ≤ (150 : ℕ)) ∧ (((Numerics.«oM») ≤ (150 : ℕ)) ∧ (((-(18.043592 : ℝ)) ≤ (Numerics.«lE»)) ∧ ((Numerics.«uB») < (-(17.810859 : ℝ))))))) ∧
  (∀ «a» : ℕ, «a» < (Numerics.«vn» (1 : ℕ)) → ((Numerics.«kx» «a» (2 : ℕ)) = (0 : ℝ))) ∧
  True
theorem Facts.Ba (h : _root_.Facts) : Ba.Facts :=
  ⟨h.1, trivial⟩
theorem Facts.Up (h : _root_.Facts) : Up.Facts :=
  ⟨h.2.1, h.2.2.1, h.2.2.2.1, h.2.2.2.2.1, h.2.2.2.2.2.1, trivial⟩
theorem Facts.Ob (h : _root_.Facts) : Ob.Facts := …  -- left out, as it's much like another proof
theorem Facts.Tw (h : _root_.Facts) : Tw.Facts := …  -- left out, as it's much like another proof
theorem Facts.Sd (h : _root_.Facts) : Sd.Facts := …  -- left out, as it's much like another proof
theorem Facts.Main (h : _root_.Facts) : Main.Facts := …  -- left out, as it's much like another proof
section
theorem main : Facts → Claim (-18.043592) ∧ ¬Claim (-17.810859) := by
  intro h
  --> h : Facts
  obtain ⟨a,b,c,d,e⟩ := h.Main.1
  --> a : Numerics.un ≤ 150;  b : Numerics.nP ≤ 150;  c : Numerics.oM ≤ 150;  d : -18.043592 ≤ Numerics.lE
  --> e : Numerics.uB < -17.810859
  have U : ∀ y∈curve '' Set.Icc 0.83 1.2,y ≤ Numerics.uB := by
    rintro _ ⟨t,ht,rfl⟩; /-> t : ℝ;  ht : t ∈ Set.Icc 0.83 1.2  ⊢ curve t ≤ Numerics.uB -/ exact (W.upper h.Ba h.Up a ht).le
  have m : curve 0.83∈curve '' Set.Icc 0.83 1.2 := ⟨_,⟨le_rfl,by norm_num⟩,rfl⟩
  exact ⟨(d.trans (W.lower h.Ba h.Ob h.Tw h.Sd b c h.Main.2.1)).trans (le_csSup ⟨_,U⟩ m),not_le.2 ((csSup_le ⟨_,m⟩ U).trans_lt e)⟩
end
```
